# Energy of the complex He·Be: bounds proved in Lean

## Problem

I want rigorous lower and upper bounds on the ground-state energy of the complex He·Be, in hartree. It has 6 electrons, whose total spin is free. The Hamiltonian is the nonrelativistic Coulomb one, with fixed point nuclei, and the energy includes their repulsion. The Lean file below gives their positions in bohr.

## Result

The exact value is between -17.623225 and -17.5646. The bounds differ by 0.33% of the size of the lower one.

## The claim in Lean 4

```lean
import Mathlib

open MeasureTheory

abbrev Space := EuclideanSpace ℝ (Fin 3)

/-- `N` quantum particles: their masses, their potential energy, and a condition on their wave function. -/
structure Particles (N : ℕ) where
  mass : Fin N → ℝ
  potential : (Fin N → Space) → ℝ
  Allowed : ((Fin N → Space) → ℝ) → Prop

def Particles.IsState {N : ℕ} (S : Particles N) (ψ : (Fin N → Space) → ℝ) : Prop :=
  ContDiff ℝ (⊤ : ℕ∞) ψ ∧ HasCompactSupport ψ ∧ S.Allowed ψ ∧ ∫ x, ψ x ^ 2 = 1

noncomputable def kinetic {N : ℕ} (mass : Fin N → ℝ) (ψ : (Fin N → Space) → ℝ)
    (x : Fin N → Space) : ℝ :=
  ∑ i, ∑ k, fderiv ℝ ψ x (Pi.single i (EuclideanSpace.single k 1)) ^ 2 / (2 * mass i)

noncomputable def Particles.energy {N : ℕ} (S : Particles N) (ψ : (Fin N → Space) → ℝ) : ℝ :=
  ∫ x, (kinetic S.mass ψ x + S.potential x * ψ x ^ 2)

noncomputable def Particles.groundEnergy {N : ℕ} (S : Particles N) : ℝ :=
  sInf (S.energy '' {ψ | S.IsState ψ})

/-- The Pauli principle for electrons, of which the first `up` have spin up and the rest spin down. -/
def Pauli {N : ℕ} (up : ℕ) (ψ : (Fin N → Space) → ℝ) : Prop :=
  ∀ i j : Fin N, i ≠ j → (i.val < up ↔ j.val < up) → ∀ x, ψ (x ∘ Equiv.swap i j) = -ψ x

/-- The Coulomb energy of electrons at `x`, among nuclei given as (charge, position). -/
noncomputable def coulomb {N : ℕ} (nuclei : List (ℝ × Space)) (x : Fin N → Space) : ℝ :=
  ∑ i, ((∑ j ∈ Finset.Iio i, 1 / ‖x i - x j‖) - (nuclei.map fun n => n.1 / ‖x i - n.2‖).sum)

/-- The Coulomb repulsion of the nuclei, with each pair counted once. -/
noncomputable def nuclearRepulsion : List (ℝ × Space) → ℝ
  | [] => 0
  | n :: rest => (rest.map fun m => n.1 * m.1 / ‖n.2 - m.2‖).sum + nuclearRepulsion rest

/-- `N` electrons, `up` of them with spin up, among fixed nuclei. -/
noncomputable def molecule (N up : ℕ) (nuclei : List (ℝ × Space)) : Particles N where
  mass _ := 1
  potential x := coulomb nuclei x + nuclearRepulsion nuclei
  Allowed := Pauli up

/-- The same particles, with a further condition on their wave function. -/
def Particles.restrict {N : ℕ} (S : Particles N) (P : ((Fin N → Space) → ℝ) → Prop) : Particles N :=
  { S with Allowed := fun ψ => S.Allowed ψ ∧ P ψ }

/-- The same particles, with `V` added to their potential energy. -/
def Particles.perturb {N : ℕ} (S : Particles N) (V : (Fin N → Space) → ℝ) : Particles N :=
  { S with potential := fun x => S.potential x + V x }

/-- The energy levels, by the min-max principle. They are counted from 0, with multiplicity. -/
noncomputable def Particles.level {N : ℕ} (S : Particles N) (k : ℕ) : ℝ :=
  sInf {E | ∃ ψ : Fin (k + 1) → (Fin N → Space) → ℝ, ∀ c : Fin (k + 1) → ℝ, ∑ a, c a ^ 2 = 1 →
    S.IsState (∑ a, c a • ψ a) ∧ S.energy (∑ a, c a • ψ a) ≤ E}

noncomputable def mean {N : ℕ} (f ψ : (Fin N → Space) → ℝ) : ℝ :=
  ∫ x, f x * ψ x ^ 2

/-- The value of `A` in the ground state, or its least value if there are several: the lower limit of
`A ψ` as the energy of `ψ` tends to the lowest. -/
noncomputable def Particles.groundValue {N : ℕ} (S : Particles N) (A : ((Fin N → Space) → ℝ) → ℝ) : ℝ :=
  sSup {a | ∃ ε > 0, ∀ ψ, S.IsState ψ → S.energy ψ ≤ S.groundEnergy + ε → a ≤ A ψ}

noncomputable def nuclei : List (ℝ × Space) :=
  [(2, !₂[0, 0, -5.286]), (4, !₂[0, 0, 2.643])]

noncomputable def quantity : ℝ :=
  (molecule 6 3 nuclei).groundEnergy

def Claim (bound : ℝ) : Prop :=
  bound ≤ quantity
```

## Numerical facts

These assertions were checked in ball arithmetic. The proof assumes them, as the proposition `Facts` about exact real numbers, with their definitions in the namespace `Numerics`. A body of `...` stands for an array in the certificate.

```python
# Left out here: 127 repetitive lines, which define qm_gauss_derivative, qm_gauss_coefficient, qm_boys_down, qm_hermite_coulomb, qm_expansion, qm_product, qm_overlap, qm_slopes, qm_triple, qm_cell, qm_below_gaussian, qm_below_shell and more.

def gc(f: Nat, t: Nat) -> Real: ...
def ga(f: Nat, t: Nat) -> Real: ...
def ea(e: Nat) -> Real: ...
def ec(e: Nat) -> Nat: ...
def eL(e: Nat) -> Nat: ...
def pe(a: Nat) -> Nat: ...
def pl(a: Nat, k: Nat) -> Nat: ...
def pv(k: Nat, a: Nat) -> Real: ...
def sizes(i: Nat) -> Nat: ...
nE = sizes(0)
nB = sizes(1)
nP = sizes(2)
nO = sizes(3)
assert gn(0) == 1 and gc(0, 0) == 1 and ga(0, 0) == 0 and nP <= nB
assert all(0 <= ga(f, t) for f in range(4) for t in range(gn(f)))
assert all(0 < ea(pe(a)) for a in range(nB))
@table(3)
def zc(c: Nat) -> Real:
    return 2.643 if c == 0 else -5.286
def cen(ax: Nat, e: Nat) -> Real:
    return 0 if ax == 0 else zc(ec(e))
def ppc(ax: Nat, e: Nat, f: Nat) -> Real:
    return (ea(e) * cen(ax, e) + ea(f) * cen(ax, f)) / (ea(e) + ea(f))
def hder(n: Nat, t: Nat, p: Real, x: Real, d: Real, e: Real) -> Real:
    return d if n == 0 else hder(n - 1, t + 1, p, x, -2 * p * (x * d + t * e), d)
@table(2, nE, nE, 4)
def epar(ax: Nat, e: Nat, f: Nat, k: Nat) -> Real:
    return 1 / (2 * (ea(e) + ea(f))) if k == 0 else ea(f) * (cen(ax, f) - cen(ax, e)) / (ea(e) + ea(f)) if k == 1 else ea(e) * (cen(ax, e) - cen(ax, f)) / (ea(e) + ea(f)) if k == 2 else exp(-(ea(e) * ea(f) / (ea(e) + ea(f))) * (cen(ax, e) - cen(ax, f)) ** 2)
@table(2, nE, nE, 8, 8, 16)
def EE(ax: Nat, e: Nat, f: Nat, i: Nat, j: Nat, t: Nat) -> Real:
    return 0 if i + j < t else (
        (0 if t == 0 else epar(ax, e, f, 0) * EE(ax, e, f, i - 1, j, t - 1))
        + epar(ax, e, f, 1) * EE(ax, e, f, i - 1, j, t) + (t + 1) * EE(ax, e, f, i - 1, j, t + 1)
    ) if i > 0 else (
        (0 if t == 0 else epar(ax, e, f, 0) * EE(ax, e, f, i, j - 1, t - 1))
        + epar(ax, e, f, 2) * EE(ax, e, f, i, j - 1, t) + (t + 1) * EE(ax, e, f, i, j - 1, t + 1)
    ) if j > 0 else epar(ax, e, f, 3)

def fam(w: Nat) -> Nat:
    return 0 if w == 0 else 1
@table(3, 3, gn(1), gn(1))
def tq(w: Nat, y: Nat, s: Nat, t: Nat) -> Real:
    return ga(fam(w), s) + ga(fam(y), t)
@table(3, 3, gn(1), gn(1))
def tz(w: Nat, y: Nat, s: Nat, t: Nat) -> Real:
    return 0 if tq(w, y, s, t) == 0 else (ga(fam(w), s) * zc(w - 1) + ga(fam(y), t) * zc(y - 1)) / tq(w, y, s, t)
@table(3, 3, gn(1), gn(1))
def tc(w: Nat, y: Nat, s: Nat, t: Nat) -> Real:
    return gc(fam(w), s) * gc(fam(y), t) * exp(0 if tq(w, y, s, t) == 0 else -ga(fam(w), s) * ga(fam(y), t) * (zc(w - 1) - zc(y - 1)) ** 2 / tq(w, y, s, t))
def mterm(p: Real, q: Real, x: Real, n: Nat, v: Nat) -> Real:
    g = p * q / (p + q)
    return sqrt(pi / (p + q)) ** 3 * g ** n * hder(v, 0, g, x, exp(-g * x ** 2), 0)
def mraw(w: Nat, y: Nat, p: Real, P: Real, n: Nat, v: Nat) -> Real:
    def f(s: Nat, t: Nat) -> Real:
        return tc(w, y, s, t) * mterm(p, tq(w, y, s, t), P - tz(w, y, s, t), n, v)
    return sum(f(s, s) + 2 * sum(f(s, t) for t in range(s)) for s in range(gn(fam(w)))) if w == y else sum(f(s, t) for s in range(gn(fam(w))) for t in range(gn(fam(y))))
@table(nE, nE, 3, 3, 8, 15)
def mtab(e: Nat, f: Nat, w: Nat, y: Nat, n: Nat, v: Nat) -> Real:
    return mraw(w, y, ea(e) + ea(f), ppc(1, e, f), n, v) if f <= e and y <= w and 2 * n + v + 2 * fam(w) + 2 * fam(y) <= eL(e) + eL(f) + 4 else 0
def mget(e: Nat, f: Nat, w: Nat, y: Nat, n: Nat, v: Nat) -> Real:
    return mtab(e, f, w, y, n, v) if f <= e and y <= w and 2 * n + v + 2 * fam(w) + 2 * fam(y) <= eL(e) + eL(f) + 4 else mraw(w, y, ea(e) + ea(f), ppc(1, e, f), n, v)
@table(nE, nE, 8, 8, 15)
def EX(e: Nat, f: Nat, i: Nat, j: Nat, t: Nat) -> Real:
    return EE(0, e, f, i, j, t) * hder(t, 0, 1, 0, 1, 0)
def oneI(w: Nat, y: Nat, e: Nat, i: Nat, j: Nat, k: Nat, f: Nat, I: Nat, J: Nat, K: Nat) -> Real:
    return sum(0 if EX(e, f, i, I, t) == 0 else EX(e, f, i, I, t) * sum(0 if EX(e, f, j, J, u) == 0 else EX(e, f, j, J, u) * sum(
        EE(1, e, f, k, K, v) * mget(e, f, w, y, t // 2 + u // 2, v) for v in range(k + K + 1)) for u in range(j + J + 1)) for t in range(i + I + 1))
def ln_(t: Nat) -> Nat:
    return 7 if t == 3 else 1
@table(nB, 4, 7)
def lc(a: Nat, t: Nat, j: Nat) -> Real:
    return (-2 * ea(pe(a)) * (2 * real(pl(a, 0) + pl(a, 1) + pl(a, 2)) + 3) if j == 0 else 4 * ea(pe(a)) ** 2 if j < 4 else pl(a, j - 4) * (real(pl(a, j - 4)) - 1)) if t == 3 else 1
def ld(a: Nat, j: Nat, k: Nat) -> Nat:
    return pl(a, k) + 2 if j == k + 1 else pl(a, k) - 2 if j == k + 4 else pl(a, k)
def graw(a: Nat, t: Nat, b: Nat, u: Nat) -> Real:
    return sum(0 if lc(a, t, i) == 0 else lc(a, t, i) * sum(0 if lc(b, u, j) == 0 else lc(b, u, j) * oneI(max(t % 3, u % 3), min(t % 3, u % 3), pe(a), ld(a, i, 0), ld(a, i, 1), ld(a, i, 2), pe(b), ld(b, j, 0), ld(b, j, 1), ld(b, j, 2)) for j in range(ln_(u))) for i in range(ln_(t)))
def gtab(a: Nat, t: Nat, b: Nat, u: Nat) -> Real:
    return graw(a, t, b, u) if pe(b) <= pe(a) else 0
def gram(a: Nat, t: Nat, b: Nat, u: Nat) -> Real:
    return gtab(a, t, b, u) if pe(b) <= pe(a) else gtab(b, u, a, t)
@table(nB, 4, nB, 4)
def grow(b: Nat, u: Nat, a: Nat, t: Nat) -> Real:
    return gram(a, t, b, u)

def mesh(f: Nat, i: Nat) -> Real: ...
def mlen(f: Nat) -> Nat: ...
def yl(l: Nat, i: Nat) -> Real: ...
def yj(l: Nat, i: Nat) -> Nat: ...
def yn(l: Nat, j: Nat) -> Real: ...
def node(l: Nat, j: Nat) -> Nat: ...
def par(i: Nat) -> Real: ...
def pG(f: Nat, c: Real, r: Real, R: Real, k: Nat) -> Real:
    return sum((c * gc(f, t) if k == 0 else 0) if ga(f, t) == 0 else qm_below_gaussian(c * gc(f, t), ga(f, t), 3, r, R, k) for t in range(gn(f)))
def pV(r: Real, R: Real, k: Nat) -> Real:
    return qm_below_poles(6 * 0.0000002, -6, 3, r, R, k) + pG(2, 6 * par(0), r, R, k) + pG(1, -0.9999904, r, R, k)
def pS(r: Real, R: Real, k: Nat) -> Real:
    return qm_below_poles(0, 1, 3, r, R, k) + pG(2, -1, r, R, k)
def lowG(f: Nat, r: Real, R: Real) -> Real:
    return pG(f, 1, r, R, 0) + sum(min(0, pG(f, 1, r, R, k + 1)) for k in range(3))
def lowS(r: Real, R: Real) -> Real:
    return pS(r, R, 0) + sum(min(0, pS(r, R, k + 1)) for k in range(3))
def yr(l: Nat, i: Nat) -> Real:
    return yn(l, yj(l, i)) if yj(l, i) < 4 - l and node(l, yj(l, i)) == i + 1 else yl(l, i + 1)
def ric(a: Real, b: Real, y: Real, z: Real, v: Real) -> Real:
    s = (z - y) / (b - a)
    return max(y, z) + max(a * s, b * s) + max(y ** 2, z ** 2) - 2 * min(a ** 2 * v, b ** 2 * v)
assert all(mesh(f, 0) == 0 and 0 < mlen(f) for f in range(7))
assert mesh(5, mlen(5)) == 0 and all(par(1) <= pV(mesh(5, i), mesh(5, i + 1), 0) + sum(min(0, pV(mesh(5, i), mesh(5, i + 1), k + 1)) for k in range(3)) for i in range(mlen(5)))
assert mesh(6, mlen(6) + 1) == 0 and all(0 <= mesh(6, i) and 0 < lowG(3, mesh(6, i), mesh(6, i + 1)) and 1 <= lowG(3, mesh(6, i), mesh(6, i + 1)) * (lowS(mesh(6, i), mesh(6, i + 1)) + 0.0000031) for i in range(mlen(6) + 1))
assert all(0 <= mesh(l, i) and mesh(l, i) < mesh(l, i + 1) and ric(mesh(l, i), mesh(l, i + 1), yl(l, i), yr(l, i), lowG(1, mesh(l, i), mesh(l, i + 1))) <= real(l) * (real(l) + 1) for l in range(5) for i in range(mlen(l)))
assert all(0 < mesh(l, mlen(l)) and 0 <= yl(l, mlen(l)) and 0 <= lowG(1, mesh(l, mlen(l)), 0) for l in range(5))

def eta(k: Nat, l: Nat) -> Real: ...
def MM(p: Nat, q: Nat) -> Real: ...
nK = 60 + nO
def fac(w: Real, t: Nat) -> Real:
    return 0 if t == 0 else w if t == 1 else 1 - w if t == 2 else -1 / 2
@table(nB, 4, nK)
def evec(a: Nat, t: Nat, k: Nat) -> Real:
    return (fac(1 if k < 30 else 0, t) if k < 60 else 1 if t == 0 else 0) * pv(k, a)
@table(nK, nB, 4)
def qvec(k: Nat, a: Nat, t: Nat) -> Real:
    return fac(2 / 3, t) * pv(nK + k, a)
@table(nK, nB, 4)
def rvec(k: Nat, a: Nat, t: Nat) -> Real:
    return qvec(k, a, t) - sum(eta(k, l) * evec(a, t, l) for l in range(nK))
@table(nK, nB)
def rnz(k: Nat, a: Nat) -> Nat:
    return 0 if sum(abs(rvec(k, a, t)) for t in range(4)) == 0 else 1
@table(2 * nK, nB)
def pnz(k: Nat, a: Nat) -> Nat:
    return 0 if pv(k, a) == 0 else 1
@table(nB, 4, nK)
def GR(b: Nat, u: Nat, k: Nat) -> Real:
    return sum(0 if rnz(k, a) == 0 else sum(rvec(k, a, t) * grow(b, u, a, t) for t in range(4)) for a in range(nB))
@table(nB, 4, 2 * nK)
def GP(b: Nat, u: Nat, k: Nat) -> Real:
    return sum(0 if pnz(k, a) == 0 else pv(k, a) * grow(b, u, a, 0) for a in range(nB))
def EP(i: Nat, k: Nat) -> Real:
    return sum(0 if evec(a, t, i) == 0 else evec(a, t, i) * GP(a, t, k) for a in range(nB) for t in range(4))
@table(60, nK)
def SP(i: Nat, k: Nat) -> Real:
    return (1 if i == k else 0) - EP(i, nK + k)
def QP(i: Nat, k: Nat) -> Real:
    return sum(0 if qvec(i, a, t) == 0 else qvec(i, a, t) * GP(a, t, nK + k) for a in range(nB) for t in range(4))
def RR(i: Nat, k: Nat) -> Real:
    return sum(0 if rvec(i, a, t) == 0 else rvec(i, a, t) * GR(a, t, k) for a in range(nB) for t in range(4))
assert 0 < par(2) and all(a < nP or pv(60 + p, a) == 0 for p in range(nO) for a in range(nB))
assert psd(nO, lambda p, q: (1 if p == q else 0) - EP(60 + p, 60 + q))
assert all(psd(30, lambda i, j: -EP(30 * c + i, 30 * c + j) - (1 if i == j else 0)) for c in range(2))
assert psd(nK, lambda k, l: 2 * eta(k, l) - QP(k, l) - 2 / 3 * sum(SP(i, k) * SP(i, l) for i in range(30)) - 1 / 3 * sum(SP(30 + i, k) * SP(30 + i, l) for i in range(30)) - 1 / par(2) * RR(k, l) - (0 if k < 60 or l < 60 else MM(k - 60, l - 60)))

def dn(b: Nat) -> Nat: ...
def dp(b: Nat, i: Nat) -> Nat: ...
def dq(b: Nat, i: Nat) -> Nat: ...
def dpos(b: Nat, p: Nat, q: Nat) -> Nat: ...
def gk(t: Nat, b: Nat) -> Nat: ...
def gl(t: Nat, b: Nat, k: Nat) -> Nat: ...
def kc(t: Nat, b: Nat, i: Nat) -> Nat: ...
def goff(t: Nat, b: Nat, i: Nat) -> Nat: ...
def gdat(i: Nat) -> Real: ...
def dim(b: Nat) -> Nat:
    return nO if b < 8 else nP
@table(16)
def sgn(b: Nat) -> Real:
    return 1 if b % 8 < 4 else -1
def sg(b: Nat, p: Nat, q: Nat) -> Real:
    return (1 if q <= p else sgn(b)) if dpos(b, p, q) < dn(b) else 0
def hw(b: Nat, i: Nat) -> Real:
    return 1 / 2 if dp(b, i) == dq(b, i) else 1
def gv(t: Nat, b: Nat, k: Nat, i: Nat) -> Real:
    return gdat(goff(t, b, i) + k) if k < kc(t, b, i) and i < gl(t, b, k) else 0
assert all(dq(b, i) <= dp(b, i) and dp(b, i) < dim(b) and dpos(b, dp(b, i), dq(b, i)) == i and (b % 8 < 4 or dq(b, i) < dp(b, i)) for b in range(16) for i in range(dn(b)))
assert all(dpos(b, p, q) == dpos(b, q, p) and (dn(b) <= dpos(b, p, q) or (dp(b, dpos(b, p, q)) == max(p, q) and dq(b, dpos(b, p, q)) == min(p, q))) for b in range(16) for p in range(dim(b)) for q in range(dim(b)))

def qx(j: Nat) -> Nat: ...
def qi(j: Nat) -> Nat: ...
def qj(j: Nat) -> Nat: ...
def xe(x: Nat) -> Nat: ...
def xf(x: Nat) -> Nat: ...
def pid(a: Nat, c: Nat, k: Nat) -> Nat: ...
nX = sizes(4)
nJ = sizes(5)
nT = gn(3)
def xp(x: Nat) -> Real:
    return ea(xe(x)) + ea(xf(x))
def xmu(x: Nat, y: Nat) -> Real:
    return xp(x) * xp(y) / (xp(x) + xp(y))
def hD(n: Nat, p: Real, x: Real) -> Real:
    return hder(n, 0, p, x, exp(-p * x ** 2), 0)
@table(2, nX, nX, nT, 21)
def DD(ax: Nat, x: Nat, y: Nat, t: Nat, n: Nat) -> Real:
    return (1 if ax == 0 else gc(3, t) * sqrt(pi / (xp(x) + xp(y))) ** 3 * sqrt(pi / (xmu(x, y) + ga(3, t))) ** 3) * hD(n, xmu(x, y) * ga(3, t) / (xmu(x, y) + ga(3, t)), ppc(ax, xe(x), xf(x)) - ppc(ax, xe(y), xf(y)))
@table(2, nJ, 11)
def EJ(ax: Nat, j: Nat, u: Nat) -> Real:
    return EE(ax, xe(qx(j)), xf(qx(j)), qi(j), qj(j), u)
@table(2, nJ, 11)
def ES(ax: Nat, j: Nat, u: Nat) -> Real:
    return (-1) ** u * EJ(ax, j, u)
@table(2, nJ, nJ, nT)
def TT(ax: Nat, j: Nat, k: Nat, t: Nat) -> Real:
    return sum(EJ(ax, j, u) * sum(ES(ax, k, v) * DD(ax, qx(j), qx(k), t, u + v) for v in range(qi(k) + qj(k) + 1)) for u in range(qi(j) + qj(j) + 1))
def eri6(i: Nat, j: Nat, k: Nat, I: Nat, J: Nat, K: Nat) -> Real:
    return sum(TT(0, i, I, t) * TT(0, j, J, t) * TT(1, k, K, t) for t in range(nT))
def eri(a: Nat, c: Nat, b: Nat, d: Nat) -> Real:
    return eri6(pid(a, c, 0), pid(a, c, 1), pid(a, c, 2), pid(b, d, 0), pid(b, d, 1), pid(b, d, 2))
def fst_(a: Nat, c: Nat) -> Nat:
    return a if pe(c) <= pe(a) else c
assert all(pid(a, c, k) < nJ and qx(pid(a, c, k)) == qx(pid(a, c, 0)) and xe(qx(pid(a, c, 0))) == pe(fst_(a, c)) and xf(qx(pid(a, c, 0))) == pe(a + c - fst_(a, c)) and qi(pid(a, c, k)) == pl(fst_(a, c), k) and qj(pid(a, c, k)) == pl(a + c - fst_(a, c), k) for a in range(nP) for c in range(nP) for k in range(3))
assert all((qi(j) + qj(j) + qi(k) + qj(k)) % 2 == 0 or TT(0, j, k, t) == 0 for j in range(nJ) for k in range(nJ) for t in range(nT))

def il(b: Nat, i: Nat) -> Nat: ...
def bl(b: Nat, k: Nat) -> Nat: ...
nS = sizes(6)
nR = sizes(7)
nL = sizes(8)
def csym(b: Nat, i: Nat, j: Nat) -> Real:
    return 2 * (eri(dp(b, i), dp(b, j), dq(b, i), dq(b, j)) + sgn(b) * eri(dp(b, i), dq(b, j), dq(b, i), dp(b, j)))
def craw(b: Nat, j: Nat, d: Nat) -> Real:
    return (1 if d == 0 else 2) * csym(b, j + d, j)
def cfold(b: Nat, u: Nat, v: Nat) -> Real:
    return 0 if dn(b) < v or dn(b) <= 2 * u else craw(b, u, v) if u + v < dn(b) else craw(b, dn(b) - 1 - u, dn(b) - v)
@table(dn(8) // 2 + 1, dn(8) + 1)
def cA(u: Nat, v: Nat) -> Real:
    return cfold(8, u, v)
@table(7, nS // 2 + 1, nS + 1)
def cB(b: Nat, u: Nat, v: Nat) -> Real:
    return cfold(b + 9, u, v)
def cget(b: Nat, u: Nat, v: Nat) -> Real:
    return cA(u, v) if b == 0 else cB(b - 1, u, v)
def ctri(b: Nat, j: Nat, d: Nat) -> Real:
    return cget(b, j, d) if 2 * j < dn(b + 8) else cget(b, dn(b + 8) - 1 - j, dn(b + 8) - d)
@table(nP, nO)
def OT(a: Nat, p: Nat) -> Real:
    return pv(60 + p, a)
def uu(b: Nat, i: Nat, a: Nat, c: Nat) -> Real:
    return OT(a, dp(b, i)) * OT(c, dq(b, i)) + sgn(b) * (OT(a, dq(b, i)) * OT(c, dp(b, i)))
def lrow(b: Nat, k: Nat, a: Nat, c: Nat) -> Real:
    return sum(0 if gv(0, b, k, i) == 0 else gv(0, b, k, i) * (hw(b, i) * uu(b, i, a, c)) for i in range(gl(0, b, k)))
nI = sizes(9)
@table(8, nS, nI)
def uB(b: Nat, j: Nat, i: Nat) -> Real:
    return hw(b, i) * uu(b, i, dp(b + 8, j), dq(b + 8, j))
@table(8, nR, nI)
def gB(b: Nat, k: Nat, i: Nat) -> Real:
    return gv(0, b, k, i)
def lfast(b: Nat, k: Nat, j: Nat) -> Real:
    return sum(gB(b, k, i) * uB(b, j, i) for i in range(gl(0, b, k))) if gl(0, b, k) <= nI and j < nS else lrow(b, k, dp(b + 8, j), dq(b + 8, j))
def lraw(b: Nat, k: Nat, j: Nat) -> Real:
    return lfast(b, k, j) * hw(b + 8, j) if k < gk(0, b) and j < bl(b, k) else 0
@table(nL, dn(8))
def lA(k: Nat, j: Nat) -> Real:
    return lraw(0, k, j)
@table(8, nR, nS)
def lB(b: Nat, k: Nat, j: Nat) -> Real:
    return lraw(b, k, j)
def lget(b: Nat, k: Nat, j: Nat) -> Real:
    return lA(k, j) if b == 0 and nS <= j else lB(b, k, j)
def clraw(b: Nat, j: Nat, k: Nat) -> Real:
    return sum(ctri(b, j, d) * lB(b, k, j + d) for d in range(bl(b, k) - j)) if bl(b, k) <= nS else sum(ctri(b, j, d) * lget(b, k, j + d) for d in range(bl(b, k) - j))
@table(dn(8), nL)
def clA(j: Nat, k: Nat) -> Real:
    return clraw(0, j, k)
@table(8, nS, nR)
def clB(b: Nat, j: Nat, k: Nat) -> Real:
    return clraw(b, j, k)
def clget(b: Nat, j: Nat, k: Nat) -> Real:
    return 0 if bl(b, k) <= j else clA(j, k) if b == 0 and nS <= j else clB(b, j, k)
assert all(gl(0, b, k) <= dn(b) and bl(b, k) <= dn(b + 8) and all(il(b, i) <= bl(b, k) for i in range(gl(0, b, k))) for b in range(8) for k in range(gk(0, b)))
assert all(OT(a, dp(b, i)) == 0 or all(OT(c, dq(b, i)) == 0 or (a == c and 4 <= b) or dpos(b + 8, a, c) < il(b, i) for c in range(nP)) for b in range(8) for i in range(dn(b)) for a in range(nP))
assert all((pl(dp(b + 8, j), 0) + pl(dq(b + 8, j), 0)) % 2 == b % 2 and (pl(dp(b + 8, j), 1) + pl(dq(b + 8, j), 1)) % 2 == b // 2 % 2 for b in range(8) for j in range(dn(b + 8)))
assert all(psd(gk(0, b), lambda k, l: (1 if k == l else 0) - sum(lget(b, k, j) * clget(b, j, l) for j in range(bl(b, k)))) for b in range(8))

def zcl(p: Nat, q: Nat) -> Nat: ...
def zpos(p: Nat, q: Nat) -> Nat: ...
def zn(c: Nat) -> Nat: ...
def zoff(t: Nat, c: Nat) -> Nat: ...
def zdat(i: Nat) -> Real: ...
def ydat(t: Nat, f: Nat, p: Nat, q: Nat) -> Real: ...
def ynf(f: Nat) -> Nat: ...
def ycut(f: Nat) -> Nat: ...
def zb(t: Nat, c: Nat, i: Nat, j: Nat) -> Real:
    return zdat(zoff(t, c) + max(i, j) * (max(i, j) + 1) // 2 + min(i, j))
def ZG(t: Nat, p: Nat, q: Nat, r: Nat, s: Nat) -> Real:
    return zb(t, zcl(p, q), zpos(p, q), zpos(r, s)) if zcl(p, q) < 4 and zcl(r, s) == zcl(p, q) else 0
def YY(t: Nat, f: Nat, p: Nat, q: Nat) -> Real:
    return ydat(t, f, max(p, q), min(p, q)) if p < ynf(f) and q < ynf(f) else 0
def XX(p: Nat, q: Nat, r: Nat, s: Nat) -> Real:
    return ZG(0, p, r, s, q) - ZG(1, p, r, s, q) - 2 * ZG(1, p, s, r, q) + (sum(YY(1, f, p, r) - YY(0, f, p, r) if q < ycut(f) else 0 for f in range(2)) if q == s else 0)
def XE(p: Nat, q: Nat, r: Nat, s: Nat) -> Real:
    return XX(p, q, r, s) - (par(3) if q == s and p == r else 0)
def XS(b: Nat, p: Nat, q: Nat, r: Nat, s: Nat) -> Real:
    return (XE(p, q, r, s) + XE(q, p, s, r) + sgn(b) * (XE(p, q, s, r) + XE(q, p, r, s))) / 4
def GG(t: Nat, b: Nat, i: Nat, j: Nat) -> Real:
    return sum(gv(t, b, k, i) * gv(t, b, k, j) for k in range(min(gk(t, b), min(kc(t, b, i), kc(t, b, j)))))
def ucov(o: Nat, p: Nat, q: Nat, r: Nat, s: Nat) -> Nat:
    return sum(1 if dpos(o + b, p, q) < dn(o + b) and dpos(o + b, r, s) < dn(o + b) else 0 for b in range(4))
def good(p: Nat, q: Nat, r: Nat, s: Nat) -> Nat:
    return 1 if ucov(0, p, q, r, s) == 1 and (ucov(4, p, q, r, s) == 1 or p == q or r == s) else 0
@table(nO, nO)
def FF(p: Nat, r: Nat) -> Real:
    return sum((4 - 2 * sgn(b)) * sum(sg(b, p, q) * sg(b, r, q) * GG(1, b, dpos(b, p, q), dpos(b, r, q)) if dpos(b, p, q) < dn(b) and dpos(b, r, q) < dn(b) else 0 for q in range(nO)) for b in range(8))
@table(2)
def trY(f: Nat) -> Real:
    return sum(YY(1, f, p, p) for p in range(nO))
def x1(p: Nat, r: Nat) -> Real:
    return sum(ZG(0, p, q, r, q) + 3 * ZG(1, p, q, r, q) for q in range(nO)) + sum(5 * (YY(0, f, p, r) - YY(1, f, p, r)) - (2 * trY(f) if p == r and p < ycut(f) else 0) for f in range(2))
assert 0 <= par(3) and all(ynf(f) <= ycut(f) and ycut(f) <= nO for f in range(2))
assert all((4 <= zcl(p, q) or zpos(p, q) < zn(zcl(p, q))) and ucov(0, p, q, p, q) <= 1 and ucov(4, p, q, p, q) <= 1 for p in range(nO) for q in range(nO))
assert all(4 <= zcl(p, q) or all(ZG(t, p, q, r, s) == 0 or (good(p, s, q, r) == 1 and good(p, s, r, q) == 1) for r in range(nO) for s in range(nO) for t in range(2)) for p in range(nO) for q in range(nO))
assert all(YY(t, f, p, r) == 0 or good(p, q, r, q) == 1 for f in range(2) for t in range(2) for p in range(nO) for r in range(nO) for q in range(ycut(f)))
assert all(psd(ynf(f), lambda p, q: YY(t, f, p, q)) for f in range(2) for t in range(2))
assert all(psd(zn(c), lambda i, j: zb(t, c, i, j)) for t in range(2) for c in range(4))
assert all(psd(dn(4 * o + c), lambda i, j: GG(0, 4 * o + c, i, j) / 2 - GG(1, 4 * o + c, i, j) - XS(4 * o + c, dp(4 * o + c, i), dq(4 * o + c, i), dp(4 * o + c, j), dq(4 * o + c, j))) for o in range(2) for c in range(4))

def uA(k: Nat, i: Nat, j: Nat) -> Real: ...
def uc(k: Nat) -> Real: ...
def usz() -> Nat: ...
@table(6, 3)
def us(i: Nat, k: Nat) -> Real:
    return (-5.286 if i % 3 == 2 else 2.643) if k == 2 else 0
@table(36, 6)
def upm(p: Nat, i: Nat) -> Nat:
    return qm_perm(6, 3, p, i)
tiny = 0.000000000001
def ainv(u: Real, d: Real) -> Real:
    return erf(1 / sqrt(u) * abs(d)) / abs(d) if tiny < abs(d) else qm_avg_inv(u, d ** 2)
def uel(a: Nat, b: Nat, p: Nat, E: Real) -> Real:
    @table(6, 6)
    def C0(i: Nat, j: Nat) -> Real:
        return uA(a, i, j) + uA(b, upm(p, i), upm(p, j))
    @table(6, 6)
    def C1(i: Nat, j: Nat) -> Real:
        return qm_eliminate(0, i, j, C0(i, j), C0(i, 0), C0(0, j), C0(0, 0))
    @table(6, 6)
    def C2(i: Nat, j: Nat) -> Real:
        return qm_eliminate(1, i, j, C1(i, j), C1(i, 1), C1(1, j), C1(1, 1))
    @table(6, 6)
    def C3(i: Nat, j: Nat) -> Real:
        return qm_eliminate(2, i, j, C2(i, j), C2(i, 2), C2(2, j), C2(2, 2))
    @table(6, 6)
    def C4(i: Nat, j: Nat) -> Real:
        return qm_eliminate(3, i, j, C3(i, j), C3(i, 3), C3(3, j), C3(3, 3))
    @table(6, 6)
    def C5(i: Nat, j: Nat) -> Real:
        return qm_eliminate(4, i, j, C4(i, j), C4(i, 4), C4(4, j), C4(4, 4))
    @table(6, 6)
    def C6(i: Nat, j: Nat) -> Real:
        return qm_eliminate(5, i, j, C5(i, j), C5(i, 5), C5(5, j), C5(5, 5))
    @table(6)
    def rh(j: Nat) -> Real:
        return sum(uA(a, j, l) * us(l, 2) + uA(b, upm(p, j), upm(p, l)) * us(upm(p, l), 2) for l in range(6))
    @table(6)
    def m(i: Nat) -> Real:
        return sum(C6(i, j) * rh(j) for j in range(6))
    @table(6)
    def w(i: Nat) -> Real:
        return sum(uA(a, i, j) * (m(j) - us(j, 2)) for j in range(6))
    return exp(sum((us(i, 2) - us(upm(p, i), 2)) * w(i) for i in range(6))) * sqrt(pi ** 6 / (C0(0, 0) * C1(1, 1) * C2(2, 2) * C3(3, 3) * C4(4, 4) * C5(5, 5))) ** 3 * (
        sum(3 * sum(uA(a, i, j) * sum(C6(j, l) * uA(b, upm(p, i), upm(p, l)) for l in range(6)) for j in range(6)) - 2 * w(i) ** 2 for i in range(6))
        + (sum(sum(ainv(C6(i, i) - C6(i, j) - C6(j, i) + C6(j, j), m(i) - m(j)) for j in range(i)) - (2 * ainv(C6(i, i), m(i) - us(2, 2)) + 4 * ainv(C6(i, i), m(i) - us(0, 2))) for i in range(6)) + 8000 / 7929) - E)
def upair(a: Nat, b: Nat) -> Real:
    return sum(qm_perm_sign(6, 3, p) * uel(a, b, p, -17.5646) for p in range(36))
assert all(uA(k, i, j) == uA(k, j, i) for k in range(usz()) for i in range(6) for j in range(6))
assert all(psd(6, lambda i, j: uA(k, i, j) - (0.000001 if i == j else 0)) for k in range(usz()))
assert show(sum(uc(a) * upair(a, a) * uc(a) + 2 * sum(uc(a) * upair(a, b) * uc(b) for b in range(a)) for a in range(usz()))) < 0

def gsum(f: Nat, r: Real) -> Real:
    return sum(gc(f, t) * exp(-ga(f, t) * r ** 2) for t in range(gn(f)))
assert all(0 <= gc(2, t) for t in range(gn(2)))
assert psd(nO, lambda p, r: 0.9999904 * MM(p, r) - x1(p, r) + FF(p, r) + (par(4) if p == r else 0))
assert -17.623225 <= show(8000 / 7929 - 3 * gsum(2, 0) - par(0) ** 2 * (10 * gsum(2, 0) + 8 * gsum(2, 7.929)) - 15 * 0.0000031 + 6 * (par(1) - 0.9999904 * par(2)) - 30 * par(3) - 6 * par(4) - 12 * (trY(0) + trY(1)) - sum(FF(p, p) for p in range(nO)))
assert 0 <= par(4)
```

The certificate's arrays, by value or by size: gn = [1, 38, 2, 17]; gc: 4 × 38; ga: 4 × 38; ea: 113; ec: 113; eL: 113; pe: 1953; pl: 1953 × 3; pv: 738 × 1953; eta: 369 × 369; MM: 309 × 309; mesh: 7 × 310270; mlen = [40125, 38738, 13093, 13597, 14285, 30001, 310268]; yl: 5 × 40126; yj: 5 × 40125; yn: 5 × 4; node = [[7419, 13217, 18353, 23225], [11129, 16572, 21599, 0], [5375, 7183, 0, 0], [7320, 0, 0, 0], [0, 0, 0, 0]]; pid: 311 × 311 × 3; xe: 120; xf: 120; qx: 1574; qi: 1574; qj: 1574; zcl: 309 × 309; zpos: 309 × 309; zn = [1639, 1154, 1154, 790]; zoff = [[0, 1343980, 2010415, 2676850], [2989295, 4333275, 4999710, 5666145]]; zdat: 5978590; ydat: 2 × 2 × 63 × 63; ynf = [63, 3]; ycut = [63, 309]; dn = [6103, 667, 667, 451, 2483, 667, 667, 451, 14097, 2156, 2156, 1564, 2902, 2156, 2156, 1564]; dp: 16 × 14097; dq: 16 × 14097; dpos: 16 × 311 × 311; gk = [[304, 175, 175, 128, 263, 182, 182, 145], [6, 0, 0, 0, 3, 0, 0, 0]]; gl: 2 × 8 × 304; kc: 2 × 8 × 6103; goff: 2 × 8 × 6103; gdat: 864516; il: 8 × 6103; bl: 8 × 304; sizes = [113, 1953, 311, 309, 120, 1574, 3035, 304, 6, 792]; par = [0.985, -0.104, 0.04, 1.8276710322981538e-05, 7.054598339531608e-05]; uA: 335 × 6 × 6; uc: 335; usz = 335.

The calls to `show` printed:

```text
[-2.987728093701754483766215 +/- 3.51e-25]
[-17.62322389490603729303601 +/- 3.81e-24]
```

## Proof

Comments that start with `-->` or `/->` are Lean's own output: what is new in the first goal and its hypotheses before the next tactic, apart from very long entries. In them, … is a subterm that hasn't changed since that goal or hypothesis was last shown.

```lean
-- Left out here: 1382 repetitive declarations (Config, unit, unitOf, …, pt2).
section
noncomputable section
namespace HB
open QM Finset Numerics HermiteGaussian
def gs (f : ℕ) (r : ℝ) : ℝ := ∑ t ∈ range (gn f), gc f t * Real.exp (-ga f t * r^2)
def gg (e i j k : ℕ) : Space → ℝ := gto (ea e) (pt (zc (ec e))) ![i,j,k]
def chi (a : ℕ) := gg (pe a) (pl a 0) (pl a 1) (pl a 2)
def orb (p : ℕ) (x : Space) : ℝ := ∑ a ∈ range nP, pv (60+p) a * chi a x
lemma hder_eq (n : ℕ) (p x : ℝ) : hder n 0 p x (Real.exp (-p*x^2)) 0 = D n p x := by
  have key (n) : ∀ (t:ℕ) (e:ℝ), t*e = t*D (t-1) p x → hder n t p x (D t p x) e = D (t+n) p x := by
    induction n with
    --> ⊢ ∀ (t : ℕ) (e : ℝ), ↑t * e = ↑t * D (t - 1) p x → hder 0 t p x (D t p x) e = D (t + 0) p x
    | zero => intro t e _; rw [hder]; /-> t : ℕ;  e : ℝ;  a✝ : ↑t * e = ↑t * D (t - 1) p x  ⊢ (if 0 = 0 then D t p x else hder (0 - 1) (t + 1) p x (-2 * p * (x * D t p x + ↑t * e)) (D t p x)) = D (t + 0) p x -/ simp
    | succ n ih =>
      --> ih : ∀ (t : ℕ) (e : ℝ), ↑t * e = ↑t * D (t - 1) p x → hder n t p x (D t p x) e = D (t + n) p x
      --> ⊢ ∀ (t : ℕ) (e : ℝ), ↑t * e = ↑t * D (t - 1) p x → hder (n + 1) t p x (D t p x) e = D (t + (n + 1)) p x
      intro t e h
      --> t : ℕ;  e : ℝ;  h : ↑t * e = ↑t * D (t - 1) p x
      rw [hder, if_neg (by omega), h, show t+(n+1) = t+1+n by omega, ← ih (t+1) _ rfl, D_succ]; /-> ⊢ hder (n + 1 - 1) (t + 1) p x (-2 * p * (x * D t p x + ↑t * D (t - 1) p x)) (D t p x) = hder n (t + 1) p x (-2 * p * (x * D t p x + ↑t * D (t - 1) p x)) (D (t + 1 - 1) p x) -/ simp
  simpa [D_zero] using key n 0 0 (by simp)
lemma EE_eq (ax e f i j t) : EE ax e f i j t = qm_product (ea e) (cen ax e) i (ea f) (cen ax f) j t := by
  have : EE ax e f i j t = epar ax e f 3 * qm_expansion i j t (epar ax e f 0) (epar ax e f 1) (epar ax e f 2) := by
    induction i generalizing t with
    | zero =>
      --> ⊢ EE ax e f 0 j t = epar ax e f 3 * qm_expansion 0 j t (epar ax e f 0) (epar ax e f 1) (epar ax e f 2)
      induction j generalizing t with
      --> ⊢ EE ax e f 0 0 t = epar ax e f 3 * qm_expansion 0 0 t (epar ax e f 0) (epar ax e f 1) (epar ax e f 2)
      | zero => rw [EE, qm_expansion]; simp
      --> ih : ∀ (t : ℕ), EE ax e f 0 j t = epar ax e f 3 * qm_expansion 0 j t (epar ax e f 0) (epar ax e f 1) (epar ax e f 2)
      --> ⊢ EE ax e f 0 (j + 1) t = epar ax e f 3 * qm_expansion 0 (j + 1) t (epar ax e f 0) (epar ax e f 1) (epar ax e f 2)
      | succ j ih => rw [EE, qm_expansion]; simp only [Nat.add_sub_cancel, ih]; split_ifs <;> first | omega | ring
    --> ih : ∀ (t : ℕ), EE ax e f i j t = epar ax e f 3 * qm_expansion i j t (epar ax e f 0) (epar ax e f 1) (epar ax e f 2)
    --> ⊢ EE ax e f (i + 1) j t = epar ax e f 3 * qm_expansion (i + 1) j t (epar ax e f 0) (epar ax e f 1) (epar ax e f 2)
    | succ i ih => rw [EE, qm_expansion]; simp only [Nat.add_sub_cancel, ih]; split_ifs <;> first | omega | ring
  rw [this]; /-> ⊢ epar ax e f 3 * qm_expansion i j t (epar ax e f 0) (epar ax e f 1) (epar ax e f 2) = … -/ simp [epar, qm_product]
lemma hs_eq (e f i j k i' j' k' : ℕ) (F) : hermiteSum (ea e) (pt (zc (ec e))) ![i,j,k] (ea f) (pt (zc (ec f))) ![i',j',k'] F =
    ∑ t ∈ range (i+i'+1), EE 0 e f i i' t * ∑ u ∈ range (j+j'+1), EE 0 e f j j' u * ∑ v ∈ range (k+k'+1), EE 1 e f k k' v * F ![t,u,v] := by
  simp [hermiteSum, EE_eq, cen]
lemma pc_eq (e f) : productCentre (ea e) (pt (zc (ec e))) (ea f) (pt (zc (ec f))) = pt (ppc 1 e f) := by
  ext k; /-> k : Fin 3  ⊢ (productCentre (ea e) (pt (zc (ec e))) (ea f) (pt (zc (ec f)))).ofLp k = (pt (ppc 1 e f)).ofLp k -/ fin_cases k <;> simp [productCentre, ppc, cen]
lemma trial_gg {e} (h : 0 < ea e) (i j k) : Trial (gg e i j k) := trial_gto h
lemma temp_gs (B : Base.Facts) {f} (hf : f < 4) {E : Type} [NormedAddCommGroup E] [NormedSpace ℝ E] {g : E → Space} (hg : Tempered g) : Tempered fun x => gs f ‖g x‖ :=
  Tempered.sum _ fun t ht => (Tempered.const _).mul (Tempered.gaussian hg (B.2.1 f hf t (mem_range.1 ht)))
lemma trial_chi (B : Base.Facts) {a} (h : a < nB) : Trial (chi a) := trial_gg (B.2.2.1 a h) _ _ _
lemma trial_lin {ι E : Type} [NormedAddCommGroup E] [NormedSpace ℝ E] (s : Finset ι) (c : ι → ℝ) {f : ι → E → ℝ} (h : ∀ i ∈ s, Trial (f i)) : Trial fun x => ∑ i ∈ s, c i * f i x :=
  Trial.sum _ fun i hi => by have := h i hi; fun_prop
lemma trial_orb (B : Base.Facts) (p) : Trial (orb p) := trial_lin _ _ fun a h => trial_chi B ((mem_range.1 h).trans_le B.1.2.2.2)
lemma _root_.QM.Trial.mul {E : Type} [NormedAddCommGroup E] [NormedSpace ℝ E] {f g : E → ℝ} (hf : Trial f) (hg : Trial g) : Trial fun x => f x * g x := by fun_prop
lemma skip0 (a b : ℝ) [Decidable (a=0)] : (if a = 0 then 0 else a*b) = a*b := by split_ifs <;> simp [*]
lemma sum_cut {m n : ℕ} (h : m ≤ n) (f : ℕ → ℝ) (z : ∀ i < n, m ≤ i → f i = 0) : ∑ i ∈ range n, f i = ∑ i ∈ range m, f i :=
  (sum_subset (range_mono h) fun i a b => z i (mem_range.1 a) (by simpa using b)).symm
lemma sc {n : ℕ} {f g : ℕ → ℝ} (h : ∀ i < n, f i = g i) : ∑ i ∈ range n, f i = ∑ i ∈ range n, g i := sum_congr rfl fun i hi => h i (mem_range.1 hi)
lemma sum_lin {ι κ : Type} (s : Finset ι) (t : Finset κ) (a : ι → ℝ) (b : ι → κ → ℝ) (f : κ → ℝ) :
    ∑ j ∈ t, (∑ i ∈ s, a i * b i j) * f j = ∑ i ∈ s, a i * ∑ j ∈ t, b i j * f j := by
  simp only [sum_mul, mul_sum, mul_assoc]; /-> ⊢ ∑ x ∈ t, ∑ x_1 ∈ s, a x_1 * (b x_1 x * f x) = ∑ x ∈ s, ∑ i ∈ t, a x * (b x i * f i) -/ exact sum_comm
lemma int_lin {ι X : Type} [MeasureSpace X] (s : Finset ι) (c : ι → ℝ) (f : ι → X → ℝ) (g : X → ℝ) (h : ∀ i ∈ s, Integrable fun x => f i x * g x) :
    ∫ x, (∑ i ∈ s, c i * f i x) * g x = ∑ i ∈ s, c i * ∫ x, f i x * g x := …  -- left out, as it's much like another proof
end HB
end
end

-- Module Gram
section
noncomputable section
namespace HB
open QM Finset Numerics HermiteGaussian
def Wt (w : ℕ) (x : Space) : ℝ := gs (fam w) ‖x - pt (zc (w-1))‖
lemma fam_lt (w) : fam w < 4 := by unfold fam; /-> ⊢ (if w = 0 then 0 else 1) < 4 -/ split_ifs <;> omega
lemma nsq (x : Space) : ‖x‖^2 = x 0^2+x 1^2+x 2^2 := by rw [EuclideanSpace.real_norm_sq_eq, Fin.sum_univ_three]
lemma D0 (t : ℕ) (p : ℝ) : D t p 0 = D t 1 0 * p^(t/2) := by
  induction t using Nat.twoStepInduction with
  --> ⊢ D 0 p 0 = D 0 1 0 * p ^ (0 / 2)
  | zero => simp [D_zero]
  --> ⊢ D 1 p 0 = D 1 1 0 * p ^ (1 / 2)
  | one => simp [D_succ]
  --> n : ℕ;  h : D n p 0 = D n 1 0 * p ^ (n / 2);  a✝ : D (n + 1) p 0 = D (n + 1) 1 0 * p ^ ((n + 1) / 2)
  --> ⊢ D (n + 2) p 0 = D (n + 2) 1 0 * p ^ ((n + 2) / 2)
  | more n h _ => rw [D_succ, D_succ (n+1)]; simp [h]; /-> ⊢ 2 * p * ((↑n + 1) * (D n 1 0 * p ^ (n / 2))) = 2 * ((↑n + 1) * D n 1 0) * p ^ (n / 2 + 1) -/ ring
lemma sum_tri1 (f : ℕ → ℕ → ℝ) (n) (h : ∀ a < n, ∀ b < n, f a b = f b a) : ∑ a ∈ range n, ∑ b ∈ range n, f a b = ∑ a ∈ range n, (f a a + 2*∑ b ∈ range a, f a b) := by
  induction n with
  | zero => simp
  | succ n ih =>
    rw [sum_range_succ, sum_range_succ (fun a => f a a + _), ← ih fun a _ b _ => h a (by omega) b (by omega)]
    simp only [sum_range_succ, sum_add_distrib]; rw [sc fun a _ => h a (by omega) n (by omega)]; ring
lemma mraw_def (w y p P n v) : mraw w y p P n v = ∑ s ∈ range (gn (fam w)), ∑ t ∈ range (gn (fam y)), tc w y s t * mterm p (tq w y s t) (P - tz w y s t) n v := by
  simp only [mraw]; split_ifs with h
  --> h : w = y
  --> ⊢ ∑ x ∈ range (gn (fam w)), (tc w y x x * mterm p (tq w y x x) (P - tz w y x x) n v + 2 * ∑ x_1 ∈ range x, tc w y x x_1 * mterm p (tq w y x x_1) (P - tz w y x x_1) n v) = ∑ x ∈ range (gn (fam w)), ∑ x_1 ∈ range (gn (fam y)), tc w y x x_1 * mterm p (tq w y x x_1) (P - tz w y x x_1) n v
  · subst h; symm; apply sum_tri1; intro a _ b _
    --> a : ℕ;  a✝¹ : a < gn (fam w);  b : ℕ;  a✝ : b < gn (fam w)
    --> ⊢ tc w w a b * mterm p (tq w w a b) (P - tz w w a b) n v = tc w w b a * mterm p (tq w w b a) (P - tz w w b a) n v
    have q : tq w w a b = tq w w b a := add_comm _ _
    have z : tz w w a b = tz w w b a := by rw [tz, tz, q, add_comm]
    have c : tc w w a b = tc w w b a := by simp [tc, mul_comm]
    rw [q, z, c]
  --> h : ¬w = y
  --> ⊢ ∑ x ∈ range (gn (fam w)), ∑ x_1 ∈ range (gn (fam y)), tc w y x x_1 * mterm p (tq w y x x_1) (P - tz w y x x_1) n v = ∑ x ∈ range (gn (fam w)), ∑ x_1 ∈ range (gn (fam y)), tc w y x x_1 * mterm p (tq w y x x_1) (P - tz w y x x_1) n v
  · rfl
variable (B : Base.Facts)
include B
lemma temp_Wt (w) : Tempered (Wt w) := temp_gs B (fam_lt w) (by fun_prop)
lemma Wt0 (x) : Wt 0 x = 1 := by simp [Wt, fam, gs, B.1.1, B.1.2.1, B.1.2.2.1]
lemma Wt_mul (w y x) : Wt w x * Wt y x = ∑ s ∈ range (gn (fam w)) ×ˢ range (gn (fam y)), tc w y s.1 s.2 * Real.exp (-tq w y s.1 s.2 * ‖x - pt (tz w y s.1 s.2)‖^2) := by
  simp only [Wt, gs, sum_mul_sum, sum_product]
  --> ⊢ ∑ i ∈ range (gn (fam w)), ∑ j ∈ range (gn (fam y)), gc (fam w) i * Real.exp (-ga (fam w) i * ‖x - pt (zc (w - 1))‖ ^ 2) * (gc (fam y) j * Real.exp (-ga (fam y) j * ‖x - pt (zc (y - 1))‖ ^ 2)) = ∑ x_1 ∈ range (gn (fam w)), ∑ x_2 ∈ range (gn (fam y)), tc w y x_1 x_2 * Real.exp (-tq w y x_1 x_2 * ‖x - pt (tz w y x_1 x_2)‖ ^ 2)
  refine sc fun s hs => sc fun t ht => ?_
  --> s : ℕ;  hs : s < gn (fam w);  t : ℕ;  ht : t < gn (fam y)
  --> ⊢ gc (fam w) s * Real.exp (-ga (fam w) s * ‖x - pt (zc (w - 1))‖ ^ 2) * (gc (fam y) t * Real.exp (-ga (fam y) t * ‖x - pt (zc (y - 1))‖ ^ 2)) = tc w y s t * Real.exp (-tq w y s t * ‖x - pt (tz w y s t)‖ ^ 2)
  have a := B.2.1 _ (fam_lt w) s hs
  --> a : 0 ≤ ga (fam w) s
  have b := B.2.1 _ (fam_lt y) t ht
  --> b : 0 ≤ ga (fam y) t
  rw [tc, mul_mul_mul_comm, mul_assoc (gc _ _ * gc _ _), ← Real.exp_add, ← Real.exp_add, tz]
  --> ⊢ gc (fam w) s * gc (fam y) t * Real.exp (-ga (fam w) s * ‖x - pt (zc (w - 1))‖ ^ 2 + -ga (fam y) t * ‖x - pt (zc (y - 1))‖ ^ 2) = gc (fam w) s * gc (fam y) t * Real.exp ((if tq w y s t = 0 then 0 else -ga (fam w) s * ga (fam y) t * (zc (w - 1) - zc (y - 1)) ^ 2 / tq w y s t) + -tq w y s t * ‖x - pt (if tq w y s t = 0 then 0 else (ga (fam w) s * zc (w - 1) + ga (fam y) t * zc (y - 1)) / tq w y s t)‖ ^ 2)
  congr 2
  --> ⊢ -ga (fam w) s * ‖x - pt (zc (w - 1))‖ ^ 2 + -ga (fam y) t * ‖x - pt (zc (y - 1))‖ ^ 2 = (if tq w y s t = 0 then 0 else -ga (fam w) s * ga (fam y) t * (zc (w - 1) - zc (y - 1)) ^ 2 / tq w y s t) + -tq w y s t * ‖x - pt (if tq w y s t = 0 then 0 else (ga (fam w) s * zc (w - 1) + ga (fam y) t * zc (y - 1)) / tq w y s t)‖ ^ 2
  split_ifs with h <;> unfold tq at *
  --> h : ga (fam w) s + ga (fam y) t = 0  ⊢ … = 0 + -(ga (fam w) s + ga (fam y) t) * ‖x - pt 0‖ ^ 2
  · simp [show ga (fam w) s = 0 by linarith, show ga (fam y) t = 0 by linarith]
  --> h : ¬ga (fam w) s + ga (fam y) t = 0
  --> ⊢ … = … / (ga (fam w) s + ga (fam y) t) + -(ga (fam w) s + ga (fam y) t) * ‖x - pt (… / (ga (fam w) s + ga (fam y) t))‖ ^ 2
  · simp only [nsq, PiLp.sub_apply, pt0, pt1, pt2]; field_simp; /-> ⊢ (-(ga (fam w) s * ((x.ofLp 0 - 0) ^ 2 + (x.ofLp 1 - 0) ^ 2 + (x.ofLp 2 - zc (w - 1)) ^ 2)) + -(ga (fam y) t * ((x.ofLp 0 - 0) ^ 2 + (x.ofLp 1 - 0) ^ 2 + (x.ofLp 2 - zc (y - 1)) ^ 2))) * (ga (fam w) s + ga (fam y) t) = -(ga (fam w) s * ga (fam y) t * (zc (w - 1) - zc (y - 1)) ^ 2) + -(((x.ofLp 0 - 0) ^ 2 + (x.ofLp 1 - 0) ^ 2) * (ga (fam w) s + ga (fam y) t) ^ 2 + (x.ofLp 2 * (ga (fam w) s + ga (fam y) t) - …) ^ 2) -/ ring
lemma mraw_eq (w y t u v) {p : ℝ} (hp : 0 < p) (P) : ∫ x, (Wt w x * Wt y x) * hermiteGauss p ![t,u,v] (pt P - x) = D t 1 0 * D u 1 0 * mraw w y p P (t/2+u/2) v := by
  have q : ∀ s ∈ range (gn (fam w)) ×ˢ range (gn (fam y)), 0 ≤ tq w y s.1 s.2 := fun s h => by
    --> s : ℕ × ℕ;  h : s ∈ range (gn (fam w)) ×ˢ range (gn (fam y))  ⊢ 0 ≤ tq w y s.1 s.2
    simp at h; /-> h : s.1 < gn (fam w) ∧ s.2 < gn (fam y) -/ exact add_nonneg (B.2.1 _ (fam_lt w) _ h.1) (B.2.1 _ (fam_lt y) _ h.2)
  simp only [Wt_mul B]
  --> ⊢ ∫ (x : Space), (∑ s ∈ range (gn (fam w)) ×ˢ range (gn (fam y)), tc w y s.1 s.2 * Real.exp (-tq w y s.1 s.2 * ‖x - pt (tz w y s.1 s.2)‖ ^ 2)) * … = …
  rw [int_lin _ _ _ _ fun s h => by have := q s h; fun_prop (disch := assumption), mraw_def, ← sum_product', mul_sum]
  --> ⊢ ∑ i ∈ …, tc w y i.1 i.2 * ∫ (x : Space), Real.exp (-tq w y i.1 i.2 * ‖x - pt (tz w y i.1 i.2)‖ ^ 2) * … = ∑ i ∈ range (gn (fam w)) ×ˢ range (gn (fam y)), D t 1 0 * D u 1 0 * (tc w y i.1 i.2 * mterm p (tq w y i.1 i.2) (P - tz w y i.1 i.2) (t / 2 + u / 2) v)
  refine sum_congr rfl fun s h => ?_
  --> s : ℕ × ℕ;  h : s ∈ range (gn (fam w)) ×ˢ range (gn (fam y))
  --> ⊢ tc w y s.1 s.2 * ∫ (x : Space), Real.exp (-tq w y s.1 s.2 * ‖x - pt (tz w y s.1 s.2)‖ ^ 2) * … = D t 1 0 * D u 1 0 * (tc w y s.1 s.2 * mterm p (tq w y s.1 s.2) (P - tz w y s.1 s.2) (t / 2 + u / 2) v)
  rw [hermiteGauss_gaussian hp (q s h)]
  --> ⊢ tc w y s.1 s.2 * (√(Real.pi / (p + tq w y s.1 s.2)) ^ 3 * hermiteGauss (p * tq w y s.1 s.2 / (p + tq w y s.1 s.2)) ![t, u, v] (pt P - pt (tz w y s.1 s.2))) = …
  simp only [mterm, hder_eq]
  --> ⊢ … = D t 1 0 * D u 1 0 * (tc w y s.1 s.2 * (√(Real.pi / (p + tq w y s.1 s.2)) ^ 3 * (p * tq w y s.1 s.2 / (p + tq w y s.1 s.2)) ^ (t / 2 + u / 2) * D v (p * tq w y s.1 s.2 / (p + tq w y s.1 s.2)) (P - tz w y s.1 s.2)))
  simp [hermiteGauss_eq_prod, Fin.prod_univ_three]
  --> ⊢ tc w y s.1 s.2 * (… * (D t … 0 * D u … 0 * …)) = D t 1 0 * D u 1 0 * (tc w y s.1 s.2 * (√(Real.pi / (p + tq w y s.1 s.2)) ^ 3 * (p * tq w y s.1 s.2 / (p + tq w y s.1 s.2)) ^ (t / 2 + u / 2) * D v (p * tq w y s.1 s.2 / (p + tq w y s.1 s.2)) (P - tz w y s.1 s.2)))
  rw [D0 t, D0 u]; /-> ⊢ tc w y s.1 s.2 * (… * (D t 1 0 * … ^ (t / 2) * (D u 1 0 * … ^ (u / 2)) * …)) = … -/ ring
lemma oneI_eq (w y e i j k f I J K) (he : 0 < ea e) (hf : 0 < ea f) : oneI w y e i j k f I J K = ∫ x, (Wt w x * Wt y x) * (gg e i j k x * gg f I J K x) := by
  have := temp_Wt B w
  --> this : Tempered (Wt w)
  have := temp_Wt B y
  --> this : Tempered (Wt y)
  have m (n v) : mget e f w y n v = mraw w y (ea e+ea f) (ppc 1 e f) n v := by unfold mget mtab; /-> ⊢ (if f ≤ e ∧ y ≤ w ∧ 2 * n + v + 2 * fam w + 2 * fam y ≤ eL e + eL f + 4 then if f ≤ e ∧ y ≤ w ∧ 2 * n + v + 2 * fam w + 2 * fam y ≤ eL e + eL f + 4 then … else 0 else mraw w y (ea e + ea f) (ppc 1 e f) n v) = mraw w y (ea e + ea f) (ppc 1 e f) n v -/ split_ifs <;> rfl
  have d (t) : hder t 0 1 0 1 0 = D t 1 0 := by simpa using hder_eq t 1 0
  rw [gg, gg, gto_potential (add_pos he hf) (by fun_prop), hs_eq, pc_eq]
  --> ⊢ oneI w y e i j k f I J K = ∑ t ∈ range (i + I + 1), EE 0 e f i I t * ∑ u ∈ range (j + J + 1), EE 0 e f j J u * ∑ v ∈ range (k + K + 1), EE 1 e f k K v * ∫ (x : Space), Wt w x * Wt y x * hermiteGauss (ea e + ea f) ![t, u, v] (pt (ppc 1 e f) - x)
  simp only [oneI, skip0]
  --> ⊢ ∑ x ∈ range (i + I + 1), EX e f i I x * ∑ x_1 ∈ range (j + J + 1), EX e f j J x_1 * ∑ v ∈ range (k + K + 1), EE 1 e f k K v * mget e f w y (x / 2 + x_1 / 2) v = …
  simp only [mraw_eq B _ _ _ _ _ (add_pos he hf), m, EX, d, mul_sum]
  exact sc fun _ _ => sc fun _ _ => sc fun _ _ => by ring
def bet (a t : ℕ) (x : Space) : ℝ := ∑ j ∈ range (ln_ t), lc a t j * (Wt (t%3) x * gg (pe a) (ld a j 0) (ld a j 1) (ld a j 2) x)
lemma trial_wg {a} (h : a < nB) (w i j k) : Trial fun x => Wt w x * gg (pe a) i j k x := (trial_gg (B.2.2.1 a h) _ _ _).tempered_mul (temp_Wt B w)
lemma trial_bet {a} (h : a < nB) (t) : Trial (bet a t) := trial_lin _ _ fun _ _ => trial_wg B h _ _ _ _
lemma bet_lt (a t x) (h : t < 3) : bet a t x = Wt t x * chi a x := by
  simp [bet, ln_, lc, ld, h.ne, Nat.mod_eq_of_lt h, chi]
lemma bet3 (a x) : bet a 3 x = lap (chi a) x := by
  simp [bet, ln_, lc, ld, chi, gg, lap_gto, Wt0 B, sum_range_succ, Fin.sum_univ_three]
  simp [gto, Fin.prod_univ_three]; ring
lemma gram_eq {a b} (ha : a < nB) (hb : b < nB) (t u) : gram a t b u = ∫ x, bet a t x * bet b u x := by
  have k {a b} (ha : a < nB) (hb : b < nB) (t u) : graw a t b u = ∫ x, bet a t x * bet b u x := by
    unfold bet
    --> ⊢ graw a t b u = ∫ (x : Space), (∑ j ∈ range (ln_ t), lc a t j * (Wt (t % 3) x * gg (pe a) (ld a j 0) (ld a j 1) (ld a j 2) x)) * ∑ j ∈ range (ln_ u), lc b u j * (Wt (u % 3) x * gg (pe b) (ld b j 0) (ld b j 1) (ld b j 2) x)
    rw [integral_sum_mul_sum _ _ _ _ fun i _ j _ => ((trial_wg B ha _ _ _ _).mul (trial_wg B hb _ _ _ _)).integrable]
    --> ⊢ graw a t b u = ∑ i ∈ range (ln_ t), ∑ j ∈ range (ln_ u), (lc a t i * ∫ (x : Space), Wt (t % 3) x * gg (pe a) (ld a i 0) (ld a i 1) (ld a i 2) x * …) * lc b u j
    simp only [graw, skip0]; simp only [mul_sum]
    --> ⊢ ∑ x ∈ range (ln_ t), ∑ i ∈ range (ln_ u), lc a t x * (lc b u i * oneI (max (t % 3) (u % 3)) (min (t % 3) (u % 3)) (pe a) (ld a x 0) (ld a x 1) (ld a x 2) (pe b) (ld b i 0) (ld b i 1) (ld b i 2)) = …
    refine sc fun i _ => sc fun j _ => ?_
    --> i : ℕ;  x✝¹ : i < ln_ t;  j : ℕ;  x✝ : j < ln_ u
    --> ⊢ lc a t i * (lc b u j * oneI (max (t % 3) (u % 3)) (min (t % 3) (u % 3)) (pe a) (ld a i 0) (ld a i 1) (ld a i 2) (pe b) (ld b j 0) (ld b j 1) (ld b j 2)) = …
    rw [oneI_eq B _ _ _ _ _ _ _ _ _ _ (B.2.2.1 a ha) (B.2.2.1 b hb), mul_assoc, mul_comm (lc b u j)]
    --> ⊢ lc a t i * ((∫ (x : Space), Wt (max (t % 3) (u % 3)) x * Wt (min (t % 3) (u % 3)) x * (… * …)) * lc b u j) = lc a t i * ((∫ (x : Space), Wt (t % 3) x * gg (pe a) (ld a i 0) (ld a i 1) (ld a i 2) x * (Wt (u % 3) x * gg (pe b) (ld b j 0) (ld b j 1) (ld b j 2) x)) * lc b u j)
    congr 3; ext x
    --> x : Space
    --> ⊢ Wt (max (t % 3) (u % 3)) x * Wt (min (t % 3) (u % 3)) x * (gg (pe a) (ld a i 0) (ld a i 1) (ld a i 2) x * gg (pe b) (ld b j 0) (ld b j 1) (ld b j 2) x) = Wt (t % 3) x * gg (pe a) (ld a i 0) (ld a i 1) (ld a i 2) x * (Wt (u % 3) x * gg (pe b) (ld b j 0) (ld b j 1) (ld b j 2) x)
    rcases le_total (t%3) (u%3) with h | h <;> simp only [max_eq_left, max_eq_right, min_eq_left, min_eq_right, h] <;> ring
  unfold Numerics.gram gtab
  --> ⊢ (if pe b ≤ pe a then if pe b ≤ pe a then graw a t b u else 0 else if pe a ≤ pe b then graw b u a t else 0) = …
  split_ifs
  --> h✝ : pe b ≤ pe a  ⊢ graw a t b u = ∫ (x : Space), bet a t x * bet b u x
  · exact k ha hb _ _
  --> h✝¹ : ¬pe b ≤ pe a;  h✝ : pe a ≤ pe b  ⊢ graw b u a t = ∫ (x : Space), bet a t x * bet b u x
  · simp only [k hb ha, mul_comm]
  --> h✝¹ : ¬pe b ≤ pe a;  h✝ : ¬pe a ≤ pe b  ⊢ 0 = ∫ (x : Space), bet a t x * bet b u x
  · omega
end HB
end
end

-- Module Rad
def Rad.Facts : Prop :=
  (∀ «f» : ℕ, «f» < (7 : ℕ) → (((Numerics.«mesh» «f» (0 : ℕ)) = (0 : ℝ)) ∧ ((0 : ℕ) < (Numerics.«mlen» «f»)))) ∧
  (((Numerics.«mesh» (5 : ℕ) (Numerics.«mlen» (5 : ℕ))) = (0 : ℝ)) ∧ (∀ «i» : ℕ, «i» < (Numerics.«mlen» (5 : ℕ)) → ((Numerics.«par» (1 : ℕ)) ≤ ((Numerics.«pV» … (the rest restates the numerics in Lean)
section
noncomputable section
namespace HB
open QM Finset Numerics
lemma cell_le {f P} {r R x : ℝ} (h : Minorant r 3 f P) (h0 : 0 ≤ r) (hx : 0 < x) (a : r ≤ x) (b : R = 0 ∨ x ≤ R) :
    P r R 0 + ∑ k ∈ range 3, min 0 (P r R (k+1)) ≤ f x :=
  Minorant.le (g := fun i => if i = 0 then r else R) (m := 1) h (by simp) one_pos h0 hx a b
lemma ric_le {a b y z v L : ℝ} {V R : ℝ → ℝ} (hV : Continuous V) (hR : ContDiff ℝ (⊤:ℕ∞) R) (h0 : 0 ≤ a) (hab : a < b)
    (hv : ∀ r, a < r → r < b → v ≤ V r) (h : ric a b y z v ≤ L) :
    b*z*R b^2/2 - a*y*R a^2/2 ≤ ∫ r in a..b, (r^2*deriv R r^2 + L*R r^2)/2 + r^2*V r*R r^2 := by
  simp only [ric] at h
  --> h : max y z + max (a * ((z - y) / (b - a))) (b * ((z - y) / (b - a))) + max (y ^ 2) (z ^ 2) - 2 * min (a ^ 2 * v) (b ^ 2 * v) ≤ L
  have hs : y + (z-y)/(b-a)*(b-a) = z := by rw [div_mul_cancel₀ _ (by linarith)]; /-> ⊢ y + (z - y) = z -/ ring
  generalize (z-y)/(b-a) = s at *
  --> s : ℝ;  h : max y z + max (a * s) (b * s) + max (y ^ 2) (z ^ 2) - 2 * min (a ^ 2 * v) (b ^ 2 * v) ≤ L
  --> hs : y + s * (b - a) = z
  have c1 := hR.continuous
  --> c1 : Continuous R
  have c2 := hR.continuous_deriv (by simp)
  --> c2 : Continuous (deriv R)
  have := intervalIntegral.sub_le_integral_of_hasDeriv_right_of_le (g := fun r => r*(y+s*(r-a))*R r^2/2)
    (g' := fun r => ((y+s*(r-a)+r*s)*R r^2 + 2*r*(y+s*(r-a))*R r*deriv R r)/2)
    (φ := fun r => (r^2*deriv R r^2 + L*R r^2)/2 + r^2*V r*R r^2) hab.le (by fun_prop)
    (fun r _ => (((((hasDerivAt_id' r).fun_mul ((((hasDerivAt_id' r).sub_const a).const_mul s).const_add y)).fun_mul
      ((hR.differentiable (by simp) r).hasDerivAt.fun_pow 2)).div_const 2).congr_deriv (by simp; ring)).hasDerivWithinAt)
    (Continuous.integrableOn_Icc (by fun_prop)) (by
      --> ⊢ ∀ x ∈ Set.Ioo a b, ((y + s * (x - a) + x * s) * R x ^ 2 + 2 * x * (y + s * (x - a)) * R x * deriv R x) / 2 ≤ (x ^ 2 * deriv R x ^ 2 + L * R x ^ 2) / 2 + x ^ 2 * V x * R x ^ 2
      rintro r ⟨p, q⟩
      --> r : ℝ;  p : a < r;  q : r < b
      --> ⊢ ((y + s * (r - a) + r * s) * R r ^ 2 + 2 * r * (y + s * (r - a)) * R r * deriv R r) / 2 ≤ (r ^ 2 * deriv R r ^ 2 + L * R r ^ 2) / 2 + r ^ 2 * V r * R r ^ 2
      have bt : (y ≤ y+s*(r-a) ∧ y+s*(r-a) ≤ z) ∨ (z ≤ y+s*(r-a) ∧ y+s*(r-a) ≤ y) := by
        rcases le_total 0 s with k | k
        --> k : 0 ≤ s
        · left; /-> ⊢ y ≤ y + s * (r - a) ∧ y + s * (r - a) ≤ z -/ constructor <;> nlinarith
        --> k : s ≤ 0
        · right; /-> ⊢ z ≤ y + s * (r - a) ∧ y + s * (r - a) ≤ y -/ constructor <;> nlinarith
      generalize y+s*(r-a) = g at *
      --> g : ℝ;  bt : y ≤ g ∧ g ≤ z ∨ z ≤ g ∧ g ≤ y
      --> ⊢ ((g + r * s) * R r ^ 2 + 2 * r * g * R r * deriv R r) / 2 ≤ …
      have e1 : g ≤ max y z := by rw [le_max_iff]; /-> ⊢ g ≤ y ∨ g ≤ z -/ tauto
      have e2 : r*s ≤ max (a*s) (b*s) := by
        rw [le_max_iff]; rcases le_total 0 s with k | k; right; nlinarith; left; /-> k : s ≤ 0  ⊢ r * s ≤ a * s -/ nlinarith
      have e3 : g^2 ≤ max (y^2) (z^2) := by
        rw [le_max_iff]; rcases le_total 0 g with k | k <;> rcases bt with ⟨_,_⟩ | ⟨_,_⟩
        --> k : 0 ≤ g;  left✝ : y ≤ g;  right✝ : g ≤ z  ⊢ g ^ 2 ≤ y ^ 2 ∨ g ^ 2 ≤ z ^ 2
        right; nlinarith; left; nlinarith; left; nlinarith; right; /-> k : g ≤ 0;  left✝ : z ≤ g;  right✝ : g ≤ y  ⊢ g ^ 2 ≤ z ^ 2 -/ nlinarith
      have e4 : min (a^2*v) (b^2*v) ≤ r^2*v := by
        rw [min_le_iff]; rcases le_total 0 v with k | k
        --> k : 0 ≤ v  ⊢ a ^ 2 * v ≤ r ^ 2 * v ∨ b ^ 2 * v ≤ r ^ 2 * v
        · left; /-> ⊢ a ^ 2 * v ≤ r ^ 2 * v -/ gcongr
        --> k : v ≤ 0  ⊢ a ^ 2 * v ≤ r ^ 2 * v ∨ b ^ 2 * v ≤ r ^ 2 * v
        · right; /-> ⊢ b ^ 2 * v ≤ r ^ 2 * v -/ exact mul_le_mul_of_nonpos_right (by nlinarith) k
      have e5 := mul_le_mul_of_nonneg_left (hv r p q) (sq_nonneg r)
      --> e5 : r ^ 2 * v ≤ r ^ 2 * V r
      have : 0 ≤ (L+2*r^2*V r - g - r*s - g^2)*R r^2 := mul_nonneg (by linarith) (sq_nonneg _)
      linarith [sq_nonneg (r*deriv R r - g*R r)])
  --> this : b * (y + s * (b - a)) * R b ^ 2 / 2 - a * (y + s * (a - a)) * R a ^ 2 / 2 ≤ ∫ (y : ℝ) in a..b, (y ^ 2 * deriv R y ^ 2 + L * R y ^ 2) / 2 + y ^ 2 * V y * R y ^ 2
  simpa [hs] using this
@[fun_prop] lemma cont_gs (f) : Continuous (gs f) := by unfold gs; fun_prop
variable (B : Base.Facts)
include B
lemma min_gs {f} (hf : f < 4) (c r) : Minorant r 3 (fun x => c * gs f x) (pG f c) := by
  simp only [gs, mul_sum, ← mul_assoc]
  --> ⊢ Minorant r 3 (fun x => ∑ x_1 ∈ range (gn f), c * gc f x_1 * Real.exp (-ga f x_1 * x ^ 2)) (pG f c)
  refine Minorant.sum fun j hj => ?_
  --> j : ℕ;  hj : j < gn f
  --> ⊢ Minorant r 3 (fun x => c * gc f j * Real.exp (-ga f j * x ^ 2)) fun r R k => if ga f j = 0 then if k = 0 then c * gc f j else 0 else qm_below_gaussian (c * gc f j) (ga f j) 3 r R k
  by_cases h : ga f j = 0
  --> h : ga f j = 0
  · intro r R x _ _ _ _ _; /-> R x : ℝ;  a✝⁴ : 0 ≤ r✝;  a✝³ : r✝ ≤ r;  a✝² : 0 < x;  a✝¹ : r ≤ x;  a✝ : r < R → x ≤ R  ⊢ ∑ k ∈ range (3 + 1), (fun r R k => …) r R k * (if r < R then (x ^ 2 - r ^ 2) / (R ^ 2 - r ^ 2) else 0) ^ k ≤ (fun x => c * gc f j * Real.exp (-ga f j * x ^ 2)) x -/ simp [h]
  --> h : ¬ga f j = 0
  · simpa only [if_neg h] using minorant_gaussian (c * gc f j) (B.2.1 f hf j hj)
lemma lowG_le {f} (hf : f < 4) {r R x : ℝ} (h0 : 0 ≤ r) (hx : 0 < x) (a : r ≤ x) (b : R = 0 ∨ x ≤ R) : lowG f r R ≤ gs f x :=
  (cell_le (min_gs B hf 1 r) h0 hx a b).trans (by simp)
variable (F : Rad.Facts)
include F
lemma ptV {x : ℝ} (hx : 0 < x) : par 1 ≤ (6*0.0000002/x^2 + -6/x) + 6*par 0*gs 2 x + -0.9999904*gs 1 x :=
  by
  have h := F.1 5 (by omega)
  --> h : mesh 5 0 = 0 ∧ 0 < mlen 5
  have k := (((minorant_poles (6*0.0000002) (-6) (by norm_num)).add (min_gs B (f := 2) (by omega) (6*par 0) _)).add (min_gs B (f := 1) (by omega) (-0.9999904) _)).le (g := mesh 5) F.2.1.2 h.2 h.1.ge hx (h.1 ▸ hx.le) (.inl F.2.1.1)
  --> k : par 1 ≤ 6 * 2e-7 / x ^ 2 + -6 / x + 6 * par 0 * gs 2 x + -0.9999904 * gs 1 x
  exact k
lemma ptC {x : ℝ} (hx : 0 < x) : 0 < gs 3 x ∧ 1 ≤ gs 3 x * (1/x - gs 2 x + 0.0000031) := by
  have h := F.1 6 (by omega)
  --> h : mesh 6 0 = 0 ∧ 0 < mlen 6
  obtain ⟨i, hi, a, b⟩ : ∃ i < mlen 6+1, mesh 6 i ≤ x ∧ (mesh 6 (i+1) = 0 ∨ x ≤ mesh 6 (i+1)) := by
    rcases le_total x (mesh 6 (mlen 6)) with k | k
    --> k : x ≤ mesh 6 (mlen 6)
    · obtain ⟨i, hi, a, b⟩ := exists_mesh_cell (mesh 6) h.2 ⟨h.1 ▸ hx.le, k⟩
      --> i : ℕ;  hi : i < mlen 6;  a : mesh 6 i ≤ x;  b : x ≤ mesh 6 (i + 1)
      exact ⟨i, by omega, a, .inr b⟩
    --> k : mesh 6 (mlen 6) ≤ x
    · exact ⟨_, by omega, k, .inl F.2.2.1.1⟩
  obtain ⟨p, q, r⟩ := F.2.2.1.2 i hi
  --> p : 0 ≤ mesh 6 i;  q : 0 < lowG 3 (mesh 6 i) (mesh 6 (i + 1))
  --> r : 1 ≤ lowG 3 (mesh 6 i) (mesh 6 (i + 1)) * (lowS (mesh 6 i) (mesh 6 (i + 1)) + 31e-7)
  have c := lowG_le B (f := 3) (by omega) p hx a b
  --> c : lowG 3 (mesh 6 i) (mesh 6 (i + 1)) ≤ gs 3 x
  have s : lowS _ _ ≤ _ := cell_le ((minorant_poles 0 1 (by simp)).add (min_gs B (f := 2) (by omega) (-1) _)) p hx a b
  --> s : lowS (mesh 6 i) (mesh 6 (i + 1)) ≤ 0 / x ^ 2 + 1 / x + -1 * gs 2 x
  rw [zero_div] at s
  --> s : lowS (mesh 6 i) (mesh 6 (i + 1)) ≤ 0 + 1 / x + -1 * gs 2 x
  exact ⟨by linarith, r.trans (mul_le_mul c (by linarith) (by nlinarith) (by linarith))⟩
lemma rad_nonneg {l} (hl : l < 5) {R : ℝ → ℝ} (hR : Test R) (z : ∀ j < 4-l, R (mesh l (node l j)) = 0) : 0 ≤ radialEnergy 1 (gs 1) l R := by
  have c1 := hR.smooth.continuous
  --> c1 : Continuous R
  have c2 := hR.smooth.continuous_deriv (by simp)
  --> c2 : Continuous (deriv R)
  let e := fun r : ℝ => (r^2*deriv R r^2 + (l*(l+1))*R r^2)/2 + r^2*gs 1 r*R r^2
  have ie : Integrable e := Continuous.integrable_of_hasCompactSupport (by fun_prop) (HasCompactSupport.intro (hR.compact.isCompact.union hR.compact.deriv.isCompact) fun x hx => by
    --> x : ℝ;  hx : x ∉ tsupport R ∪ tsupport (deriv R)  ⊢ e x = 0
    rw [Set.mem_union, not_or] at hx
    --> hx : x ∉ tsupport R ∧ x ∉ tsupport (deriv R)
    simp [e, image_eq_zero_of_notMem_tsupport hx.1, image_eq_zero_of_notMem_tsupport hx.2])
  have k : ∀ i ≤ mlen l, mesh l i*yl l i*R (mesh l i)^2/2 ≤ ∫ r in (0:ℝ)..mesh l i, e r := by
    intro i; induction i with
    --> ⊢ 0 ≤ mlen l → mesh l 0 * yl l 0 * R (mesh l 0) ^ 2 / 2 ≤ ∫ (r : ℝ) in 0..mesh l 0, e r
    | zero => simp [(F.1 l (by omega)).1]
    | succ i ih =>
      --> i : ℕ;  ih : i ≤ mlen l → mesh l i * yl l i * R (mesh l i) ^ 2 / 2 ≤ ∫ (r : ℝ) in 0..mesh l i, e r
      --> ⊢ i + 1 ≤ mlen l → mesh l (i + 1) * yl l (i + 1) * R (mesh l (i + 1)) ^ 2 / 2 ≤ ∫ (r : ℝ) in 0..mesh l (i + 1), e r
      intro hi
      --> hi : i + 1 ≤ mlen l
      obtain ⟨a, b, c⟩ := F.2.2.2.1 l hl i hi
      --> a : 0 ≤ mesh l i;  b : mesh l i < mesh l (i + 1)
      --> c : ric (mesh l i) (mesh l (i + 1)) (yl l i) (yr l i) (lowG 1 (mesh l i) (mesh l (i + 1))) ≤ ↑l * (↑l + 1)
      have := ric_le (cont_gs 1) hR.smooth a b (fun r p q => lowG_le B (by omega) a (by linarith) p.le (.inr q.le)) c
      --> this : mesh l (i + 1) * yr l i * R (mesh l (i + 1)) ^ 2 / 2 - mesh l i * yl l i * R (mesh l i) ^ 2 / 2 ≤ ∫ (r : ℝ) in mesh l i..mesh l (i + 1), (r ^ 2 * deriv R r ^ 2 + ↑l * (↑l + 1) * R r ^ 2) / 2 + r ^ 2 * gs 1 r * R r ^ 2
      rw [← intervalIntegral.integral_add_adjacent_intervals (b := mesh l i) ie.intervalIntegrable ie.intervalIntegrable]
      --> ⊢ … ≤ (∫ (x : ℝ) in 0..mesh l i, e x) + ∫ (x : ℝ) in mesh l i..mesh l (i + 1), e x
      refine le_trans (le_of_eq ?_) (add_le_add (ih (by omega)) this)
      --> ⊢ … = mesh l i * yl l i * R (mesh l i) ^ 2 / 2 + (mesh l (i + 1) * yr l i * R (mesh l (i + 1)) ^ 2 / 2 - mesh l i * yl l i * R (mesh l i) ^ 2 / 2)
      unfold yr; split_ifs with h
      --> h : yj l i < 4 - l ∧ node l (yj l i) = i + 1
      --> ⊢ … = … + (mesh l (i + 1) * yn l (yj l i) * R (mesh l (i + 1)) ^ 2 / 2 - …)
      · simp [← h.2, z _ h.1]
      --> h : ¬(yj l i < 4 - l ∧ node l (yj l i) = i + 1)
      --> ⊢ … = … + (mesh l (i + 1) * yl l (i + 1) * R (mesh l (i + 1)) ^ 2 / 2 - …)
      · ring
  obtain ⟨a, b, c⟩ := F.2.2.2.2.1 l hl
  --> a : 0 < mesh l (mlen l);  b : 0 ≤ yl l (mlen l);  c : 0 ≤ lowG 1 (mesh l (mlen l)) 0
  simp only [radialEnergy, Pi.one_apply, one_mul]
  --> ⊢ 0 ≤ ∫ (r : ℝ) in Set.Ioi 0, (r ^ 2 * deriv R r ^ 2 + ↑l * (↑l + 1) * R r ^ 2) / 2 + r ^ 2 * gs 1 r * R r ^ 2
  rw [← intervalIntegral.integral_interval_add_Ioi (f := e) (b := mesh l (mlen l)) ie.integrableOn ie.integrableOn]
  --> ⊢ 0 ≤ (∫ (x : ℝ) in 0..mesh l (mlen l), e x) + ∫ (x : ℝ) in Set.Ioi (mesh l (mlen l)), e x ∂volume
  refine add_nonneg (le_trans (by positivity) (k _ le_rfl)) (setIntegral_nonneg measurableSet_Ioi fun r hr => ?_)
  --> r : ℝ;  hr : r ∈ Set.Ioi (mesh l (mlen l))  ⊢ 0 ≤ e r
  have := c.trans (lowG_le B (by omega) a.le (a.trans hr) (le_of_lt hr) (.inl rfl))
  --> this : 0 ≤ gs 1 r
  simp only [e]; /-> ⊢ 0 ≤ (r ^ 2 * deriv R r ^ 2 + ↑l * (↑l + 1) * R r ^ 2) / 2 + r ^ 2 * gs 1 r * R r ^ 2 -/ positivity
lemma count30 (c : Space) : FewBelow Trial (form₁ fun x => gs 1 ‖x-c‖) 0 30 := by
  have w : Weight fun x : Space => gs 1 ‖x-c‖ := (temp_gs B (by omega) (by fun_prop)).weight
  refine fewBelow_trial w (IndexLE.of_conditions (isL2Form_form₁ w).test.toIsSubspace ((range 4).sigma fun l => Icc (-l:ℤ) l ×ˢ range (4-l))
    (fun a f => partialWave c a.1 a.2.1 f (mesh a.1 (node a.1 a.2.2))) ?_ (by decide) ?_)
  --> ⊢ ∀ a ∈ (range 4).sigma fun l => Icc (-↑l) ↑l ×ˢ range (4 - l), LinearOn Test fun f => partialWave c a.fst a.snd.1 f (mesh a.fst (node a.fst a.snd.2))
  · intro a _ t f g hf hg
    --> a : (_ : ℕ) × ℤ × ℕ;  a✝ : a ∈ (range 4).sigma fun l => Icc (-↑l) ↑l ×ˢ range (4 - l);  t : ℝ
    --> f g : Space → ℝ;  hf : Test f;  hg : Test g
    --> ⊢ (fun f => …) (t • f + g) = t * (fun f => partialWave c a.fst a.snd.1 f (mesh a.fst (node a.fst a.snd.2))) f + (fun f => partialWave c a.fst a.snd.1 f (mesh a.fst (node a.fst a.snd.2))) g
    have := hf.smooth.continuous
    --> this : Continuous f
    have := hg.smooth.continuous
    --> this : Continuous g
    simp only [partialWave, Pi.add_apply, Pi.smul_apply, smul_eq_mul, mul_add, mul_left_comm _ t]
    --> ⊢ ∫ (ω : Space), t * (solidHarmonic a.fst a.snd.1 ω * f (c + mesh a.fst (node a.fst a.snd.2) • ω)) + solidHarmonic a.fst a.snd.1 ω * g (c + mesh a.fst (node a.fst a.snd.2) • ω) ∂solidAngle = t * ∫ (ω : Space), solidHarmonic a.fst a.snd.1 ω * f (c + mesh a.fst (node a.fst a.snd.2) • ω) ∂solidAngle + ∫ (ω : Space), solidHarmonic a.fst a.snd.1 ω * g (c + mesh a.fst (node a.fst a.snd.2) • ω) ∂solidAngle
    rw [integral_add, integral_const_mul] <;> exact integrable_solidAngle (by fun_prop)
  --> ⊢ ∀ (f : Space → ℝ), Test f → (∀ a ∈ (range 4).sigma fun l => Icc (-↑l) ↑l ×ˢ range (4 - l), partialWave c a.fst a.snd.1 f (mesh a.fst (node a.fst a.snd.2)) = 0) → 0 ≤ form₁ (fun x => gs 1 ‖x - c‖) f f - 0 * ∫ (x : Space), f x ^ 2
  · intro f hf z
    --> f : Space → ℝ;  hf : Test f
    --> z : ∀ a ∈ (range 4).sigma fun l => Icc (-↑l) ↑l ×ˢ range (4 - l), partialWave c a.fst a.snd.1 f (mesh a.fst (node a.fst a.snd.2)) = 0
    have := sum_radialEnergy_le (w := 1) (v := gs 1) c 4 hf (by simp) continuous_const.locallyIntegrable (Continuous.locallyIntegrable (by fun_prop)) measurable_const (by fun_prop) fun R hR => rad_nonneg B F (by omega) hR (by simp)
    --> this : ∑ l ∈ range 4, ∑ m ∈ Icc (-↑l) ↑l, radialEnergy 1 (gs 1) l (partialWave c l m f) ≤ ∫ (x : Space), 1 ‖x - c‖ * (gradSq f x / 2) + gs 1 ‖x - c‖ * f x ^ 2
    refine le_trans (sum_nonneg fun l hl => sum_nonneg fun m hm => ?_) (this.trans_eq ?_)
    --> l : ℕ;  hl : l ∈ range 4;  m : ℤ;  hm : m ∈ Icc (-↑l) ↑l
    --> ⊢ 0 ≤ radialEnergy 1 (gs 1) l (partialWave c l m f)
    · exact rad_nonneg B F (by simp at hl; omega) (by fun_prop) fun j hj => z ⟨l,m,j⟩ (mem_sigma.2 ⟨hl, mem_product.2 ⟨hm, mem_range.2 hj⟩⟩)
    --> ⊢ ∫ (x : Space), 1 ‖x - c‖ * (gradSq f x / 2) + gs 1 ‖x - c‖ * f x ^ 2 = …
    · simp [form₁, gradSq, sq, sum_div]
end HB
end
end

-- Module One
def One.Facts : Prop :=
  (((0 : ℝ) < (Numerics.«par» (2 : ℕ))) ∧ (∀ «p» : ℕ, «p» < Numerics.«nO» → (∀ «a» : ℕ, «a» < Numerics.«nB» → ((«a» < Numerics.«nP») ∨ ((Numerics.«pv» ((60 : ℕ) + «p») «a») = (0 : ℝ)))))) ∧
  (Numerics.psd Numerics.«nO» fun «p» «q» : ℕ => ((Nat.cast (if («p» = «q») then (1 : … (the rest restates the numerics in Lean)
section
noncomputable section
namespace HB
open QM Finset Numerics
def ip (f g : Space → ℝ) : ℝ := ∫ x, f x * g x
lemma ip_comm (f g) : ip f g = ip g f := by simp only [ip, mul_comm]
def lin (n : ℕ) (c : ℕ → ℝ) (f : ℕ → Space → ℝ) (x : Space) : ℝ := ∑ i ∈ range n, c i * f i x
lemma tlin {n f} (c) (h : ∀ i < n, Trial (f i)) : Trial (lin n c f) := trial_lin _ _ fun i hi => h i (mem_range.1 hi)
lemma ip_lin {n f g} (c) (h : ∀ i < n, Trial (f i)) (hg : Trial g) : ip (lin n c f) g = ∑ i ∈ range n, c i * ip (f i) g :=
  int_lin _ _ _ _ fun i hi => ((h i (mem_range.1 hi)).mul hg).integrable
lemma ip_sub {f g u} (hf : Trial f) (hg : Trial g) (hu : Trial u) : ip u (fun x => f x - g x) = ip u f - ip u g := by
  simp only [ip, mul_sub]; exact integral_sub (by fun_prop) (by fun_prop)
lemma form_lin {V n f g} (hV : Weight V) (c) (h : ∀ i < n, Trial (f i)) (hg : Trial g) : form₁ V (lin n c f) g = ∑ i ∈ range n, c i * form₁ V (f i) g := by
  unfold lin
  --> ⊢ form₁ V (fun x => ∑ i ∈ range n, c i * f i x) g = ∑ i ∈ range n, c i * form₁ V (f i) g
  simpa using form₁_sum_sum (w := fun _ => g) hV (range n) (range 1) c (fun _ => 1) (fun i hi => h i (mem_range.1 hi)) fun _ _ => hg
def vec (c : ℕ → ℕ → ℝ) := lin nB (fun _ => 1) fun a => lin 4 (c a) (bet a)
def pf (k : ℕ) := lin nB (pv k) chi
def ef (k : ℕ) := vec fun a t => evec a t k
def Vw (w : ℝ) (x : Space) := w * Wt 1 x + (1-w) * Wt 2 x
lemma vec_apply (c x) : vec c x = ∑ a ∈ range nB, ∑ t ∈ range 4, c a t * bet a t x := by simp [vec, lin]
variable (B : Base.Facts)
include B
lemma tvec (c) : Trial (vec c) := tlin _ fun _ h => tlin _ fun _ _ => trial_bet B h _
lemma tpf (k) : Trial (pf k) := tlin _ fun _ h => trial_chi B h
lemma wVw (w) : Weight (Vw w) := by have := temp_Wt B 1; have := temp_Wt B 2; unfold Vw; /-> this✝ : Tempered (Wt 1);  this : Tempered (Wt 2)  ⊢ Weight fun x => w * Wt 1 x + (1 - w) * Wt 2 x -/ fun_prop
lemma ip_vec (c) {g} (hg : Trial g) : ip (vec c) g = ∑ a ∈ range nB, ∑ t ∈ range 4, c a t * ip (bet a t) g := by
  rw [vec, ip_lin _ (fun _ h => tlin _ fun _ _ => trial_bet B h _) hg]
  --> ⊢ ∑ i ∈ range nB, 1 * ip (lin 4 (c i) fun x => bet i x) g = …
  exact sc fun a h => by rw [one_mul, ip_lin _ (fun _ _ => trial_bet B h _) hg]
lemma bet0 (a) : bet a 0 = chi a := by ext x; /-> x : Space  ⊢ bet a 0 x = chi a x -/ simp [bet_lt B, Wt0 B]
lemma GP_eq (c k) : ip (vec c) (pf k) = ∑ a ∈ range nB, ∑ t ∈ range 4, c a t * GP a t k := by
  rw [ip_vec B _ (tpf B k)]
  --> ⊢ ∑ a ∈ range nB, ∑ t ∈ range 4, c a t * ip (bet a t) (pf k) = ∑ a ∈ range nB, ∑ t ∈ range 4, c a t * GP a t k
  refine sc fun a h => sc fun t _ => ?_
  --> a : ℕ;  h : a < nB;  t : ℕ;  x✝ : t < 4  ⊢ c a t * ip (bet a t) (pf k) = c a t * GP a t k
  rw [ip_comm, pf, ip_lin _ (fun _ h => trial_chi B h) (trial_bet B h _), GP]
  --> ⊢ c a t * ∑ i ∈ range nB, pv k i * ip (chi i) (bet a t) = c a t * ∑ a_1 ∈ range nB, if pnz k a_1 = 0 then 0 else pv k a_1 * grow a t a_1 0
  congr 1; refine sc fun b hb => ?_
  --> b : ℕ;  hb : b < nB
  --> ⊢ pv k b * ip (chi b) (bet a t) = if pnz k b = 0 then 0 else pv k b * grow a t b 0
  rw [grow, gram_eq B hb h, bet0 B]; /-> ⊢ pv k b * ip (chi b) (bet a t) = if pnz k b = 0 then 0 else pv k b * ∫ (x : Space), chi b x * bet a t x -/ by_cases z : pv k b = 0 <;> simp [pnz, z, ip]
lemma EP_eq (i k) : EP i k = ip (ef i) (pf k) := by simp only [EP, skip0, ef, GP_eq B]
lemma RR_eq (i k) : RR i k = ip (vec (rvec i)) (vec (rvec k)) := by
  rw [ip_vec B _ (tvec B _), RR]
  --> ⊢ (∑ a ∈ range nB, ∑ t ∈ range 4, if rvec i a t = 0 then 0 else rvec i a t * GR a t k) = ∑ a ∈ range nB, ∑ t ∈ range 4, rvec i a t * ip (bet a t) (vec (rvec k))
  refine sc fun a h => sc fun t _ => ?_
  --> a : ℕ;  h : a < nB;  t : ℕ;  x✝ : t < 4
  --> ⊢ (if rvec i a t = 0 then 0 else rvec i a t * GR a t k) = rvec i a t * ip (bet a t) (vec (rvec k))
  rw [skip0, ip_comm, ip_vec B _ (trial_bet B h _), GR]
  --> ⊢ (rvec i a t * ∑ a_1 ∈ range nB, if rnz k a_1 = 0 then 0 else ∑ t_1 ∈ range 4, rvec k a_1 t_1 * grow a t a_1 t_1) = rvec i a t * ∑ a_1 ∈ range nB, ∑ t_1 ∈ range 4, rvec k a_1 t_1 * ip (bet a_1 t_1) (bet a t)
  congr 1; refine sc fun b hb => ?_
  --> b : ℕ;  hb : b < nB
  --> ⊢ (if rnz k b = 0 then 0 else ∑ t_1 ∈ range 4, rvec k b t_1 * grow a t b t_1) = ∑ t_1 ∈ range 4, rvec k b t_1 * ip (bet b t_1) (bet a t)
  split_ifs with z
  --> z : rnz k b = 0  ⊢ 0 = ∑ t_1 ∈ range 4, rvec k b t_1 * ip (bet b t_1) (bet a t)
  · have : ∑ t ∈ range 4, |rvec k b t| = 0 := by by_contra h; /-> h : ¬∑ t ∈ range 4, |rvec k b t| = 0  ⊢ False -/ simp [rnz, h] at z
    rw [sum_eq_zero_iff_of_nonneg (by simp)] at this
    --> this : ∀ i ∈ range 4, |rvec k b i| = 0
    exact (sum_eq_zero fun t ht => by simp [abs_eq_zero.1 (this t ht)]).symm
  --> z : ¬rnz k b = 0
  --> ⊢ ∑ t_1 ∈ range 4, rvec k b t_1 * grow a t b t_1 = ∑ t_1 ∈ range 4, rvec k b t_1 * ip (bet b t_1) (bet a t)
  · simp only [grow, gram_eq B hb h, ip]
lemma form_pf (w k) {g} (hg : Trial g) : form₁ (Vw w) (pf k) g = ip (vec fun a t => fac w t * pv k a) g := by
  rw [ip_vec B _ hg, pf, form_lin (wVw B w) _ (fun _ h => trial_chi B h) hg]
  --> ⊢ ∑ i ∈ range nB, pv k i * form₁ (Vw w) (chi i) g = ∑ a ∈ range nB, ∑ t ∈ range 4, fac w t * pv k a * ip (bet a t) g
  refine sc fun a h => ?_
  --> a : ℕ;  h : a < nB
  --> ⊢ pv k a * form₁ (Vw w) (chi a) g = ∑ t ∈ range 4, fac w t * pv k a * ip (bet a t) g
  rw [green₁ (h := lin 4 (fac w) (bet a)) [] (wVw B w) (trial_chi B h) hg (tlin _ fun _ _ => trial_bet B h _).weight
    (fun x _ => by unfold chi gg; fun_prop) (fun x _ => by simp [lin, sum_range_succ, fac, bet3 B, bet_lt B, Vw]; /-> x : Space;  x✝ : x ∉ []  ⊢ -lap (chi a) x / 2 + (w * Wt 1 x + (1 - w) * Wt 2 x) * chi a x = w * (Wt 1 x * chi a x) + (1 - w) * (Wt 2 x * chi a x) + -1 / 2 * lap (chi a) x -/ ring),
    ← ip, ip_lin _ (fun _ _ => trial_bet B h _) hg, mul_sum]
  --> ⊢ ∑ i ∈ range 4, pv k a * (fac w i * ip (bet a i) g) = ∑ t ∈ range 4, fac w t * pv k a * ip (bet a t) g
  exact sc fun _ _ => by ring
variable (F : One.Facts)
include F
lemma pf_orb {p} (h : p < nO) : pf (60+p) = orb p := by
  ext x; /-> x : Space  ⊢ pf (60 + p) x = orb p x -/ exact sum_cut B.1.2.2.2 _ fun a ha hb => by simp [(F.1.2 p h a ha).resolve_left (by omega)]
lemma ef_orb {p} (h : p < nO) : ef (60+p) = orb p := by
  rw [← pf_orb B F h]; ext x; /-> x : Space  ⊢ ef (60 + p) x = pf (60 + p) x -/ simp [ef, vec_apply, evec, bet0 B, pf, lin]
lemma orb_psd : psd nO fun p q => (if p = q then 1 else 0) - ∫ x, orb p x * orb q x :=
  psd_congr F.2.1 fun p hp q hq => by rw [EP_eq B, ef_orb B F hp, pf_orb B F hq]; /-> ⊢ ↑(if p = q then 1 else 0) - ip (orb p) (orb q) = (if p = q then 1 else 0) - ∫ (x : Space), orb p x * orb q x -/ simp [ip]
variable (R : Rad.Facts)
include R
lemma crude {c : ℕ} (hc : c < 2) {g} (hg : Trial g) : 0 ≤ form₁ (Vw (1-c)) g g + ∑ i ∈ range 30, ip (ef (30*c+i)) g^2 := by
  have e (i) (hi : i < 30) {g} (hg : Trial g) : form₁ (Vw (1-c)) (pf (30*c+i)) g = ip (ef (30*c+i)) g := by
    rw [form_pf B _ _ hg, ef]; congr; ext a t
    --> a t : ℕ  ⊢ fac (1 - ↑c) t * pv (30 * c + i) a = evec a t (30 * c + i)
    rw [evec, if_pos (by omega)]; /-> ⊢ fac (1 - ↑c) t * pv (30 * c + i) a = fac (↑(if 30 * c + i < 30 then 1 else 0)) t * pv (30 * c + i) a -/ interval_cases c <;> simp [hi]
  have v : Vw (1-c) = fun x => gs 1 ‖x - pt (zc c)‖ := by ext x; /-> x : Space  ⊢ Vw (1 - ↑c) x = gs 1 ‖x - pt (zc c)‖ -/ interval_cases c <;> simp [Vw, Wt, fam]
  have := (isL2Form_form₁ (wVw B (1-c))).toIsForm.finite_rank_le (n := 30) (u := fun i => pf (30*c+i)) (d := fun _ => 1)
    (by rw [v]; simpa [FewBelow] using count30 B R _) (fun _ _ => tpf B _) (by simp)
    (psd_congr (F.2.2.1 c hc) fun i hi j _ => by rw [e i hi (tpf B _), EP_eq B]; simp) g hg
  --> this : 0 ≤ form₁ (Vw (1 - ↑c)) g g + ∑ i ∈ range 30, form₁ (Vw (1 - ↑c)) (pf (30 * c + i)) g ^ 2 / 1
  refine this.trans_eq ?_; congr 1; /-> ⊢ ∑ i ∈ range 30, form₁ (Vw (1 - ↑c)) (pf (30 * c + i)) g ^ 2 / 1 = ∑ i ∈ range 30, ip (ef (30 * c + i)) g ^ 2 -/ exact sc fun i hi => by rw [e i hi hg, div_one]
lemma one_body {u} (hu : Trial u) : quad nO MM (fun p => ip (orb p) u) ≤ form₁ (Vw (2/3)) u u + par 2 * ∫ x, u x^2 := by
  let ξ := fun k => ip (ef k) u
  let φ := lin nK ξ fun k => pf (nK+k)
  let r := lin nK ξ fun k => vec (rvec k)
  have hφ : Trial φ := tlin _ fun _ _ => tpf B _
  have hr : Trial r := tlin _ fun _ _ => tvec B _
  have hg : Trial fun x => u x - φ x := by fun_prop
  have s (i) (hi : i < 60) : ip (ef i) (fun x => u x - φ x) = ∑ k ∈ range nK, ξ k * SP i k := by
    rw [ip_sub (u := ef i) hu hφ (tvec B _), ip_comm _ φ, ip_lin (g := ef i) _ (fun _ _ => tpf B _) (tvec B _)]
    --> ⊢ ip (ef i) u - ∑ i_1 ∈ range nK, ξ i_1 * ip (pf (nK + i_1)) (ef i) = ∑ k ∈ range nK, ξ k * SP i k
    simp [SP, mul_sub, EP_eq B, ip_comm (pf _), show i < nK by unfold nK; omega, ξ]
  have s2 (i) (hi : i < 60) : ip (ef i) (fun x => u x - φ x)^2 = quad nK (fun k l => SP i k * SP i l) ξ := by
    rw [s i hi, sq, sum_mul_sum]; /-> ⊢ ∑ i_1 ∈ range nK, ∑ j ∈ range nK, ξ i_1 * SP i i_1 * (ξ j * SP i j) = quad nK (fun k l => SP i k * SP i l) ξ -/ exact sc fun _ _ => sc fun _ _ => by ring
  have c0 := crude B F R (c := 0) (by omega) hg
  --> c0 : 0 ≤ (form₁ (Vw (1 - ↑0)) (fun x => u x - φ x) fun x => u x - φ x) + ∑ i ∈ range 30, (ip (ef (30 * 0 + i)) fun x => u x - φ x) ^ 2
  have c1 := crude B F R (c := 1) (by omega) hg
  --> c1 : 0 ≤ (form₁ (Vw (1 - ↑1)) (fun x => u x - φ x) fun x => u x - φ x) + ∑ i ∈ range 30, (ip (ef (30 * 1 + i)) fun x => u x - φ x) ^ 2
  rw [sc fun i hi => s2 _ (by omega)] at c0 c1
  --> c0 : 0 ≤ … + ∑ i ∈ range 30, quad nK (fun k l => SP (30 * 0 + i) k * SP (30 * 0 + i) l) ξ
  --> c1 : 0 ≤ … + ∑ i ∈ range 30, quad nK (fun k l => SP (30 * 1 + i) k * SP (30 * 1 + i) l) ξ
  simp only [Nat.cast_zero, Nat.cast_one, sub_zero, sub_self, mul_zero, mul_one, zero_add] at c0 c1
  --> c0 : 0 ≤ (form₁ (Vw 1) (fun x => u x - φ x) fun x => u x - φ x) + ∑ x ∈ range 30, quad nK (fun k l => SP x k * SP x l) ξ
  --> c1 : 0 ≤ (form₁ (Vw 0) (fun x => u x - φ x) fun x => u x - φ x) + ∑ x ∈ range 30, quad nK (fun k l => SP (30 + x) k * SP (30 + x) l) ξ
  have mix {g} (hg : Trial g) : form₁ (Vw (2/3)) g g = 2/3*form₁ (Vw 1) g g + 1/3*form₁ (Vw 0) g g := by
    have := temp_Wt B 1; have := temp_Wt B 2
    --> this✝ : Tempered (Wt 1);  this : Tempered (Wt 2)
    simp only [form₁_self (wVw B _) hg, Vw, add_mul, mul_assoc]
    --> ⊢ (∫ (x : Space), gradSq g x) / 2 + ∫ (x : Space), 2 / 3 * (Wt 1 x * g x ^ 2) + (1 - 2 / 3) * (Wt 2 x * g x ^ 2) = 2 / 3 * ((∫ (x : Space), gradSq g x) / 2 + ∫ (x : Space), 1 * (Wt 1 x * g x ^ 2) + (1 - 1) * (Wt 2 x * g x ^ 2)) + 1 / 3 * ((∫ (x : Space), gradSq g x) / 2 + ∫ (x : Space), 0 * (Wt 1 x * g x ^ 2) + (1 - 0) * (Wt 2 x * g x ^ 2))
    simp (disch := fun_prop) only [integral_add, integral_const_mul]; /-> ⊢ (∫ (x : Space), gradSq g x) / 2 + ((2 / 3 * ∫ (a : Space), Wt 1 a * g a ^ 2) + (1 - 2 / 3) * ∫ (a : Space), Wt 2 a * g a ^ 2) = 2 / 3 * ((∫ (x : Space), gradSq g x) / 2 + ((1 * ∫ (a : Space), Wt 1 a * g a ^ 2) + (1 - 1) * ∫ (a : Space), Wt 2 a * g a ^ 2)) + 1 / 3 * ((∫ (x : Space), gradSq g x) / 2 + ((0 * ∫ (a : Space), Wt 1 a * g a ^ 2) + (1 - 0) * ∫ (a : Space), Wt 2 a * g a ^ 2)) -/ ring
  have ex : form₁ (Vw (2/3)) (fun x => u x - φ x) (fun x => u x - φ x) = form₁ (Vw (2/3)) u u - 2*form₁ (Vw (2/3)) φ u + form₁ (Vw (2/3)) φ φ := by
    have H := isL2Form_form₁ (wVw B (2/3))
    --> H : IsL2Form Trial (form₁ (Vw (2 / 3)))
    rw [show (fun x => u x - φ x) = (-1:ℝ) • φ + u by ext; simp; ring] at hg ⊢
    --> hg : Trial (-1 • φ + u)  ⊢ form₁ (Vw (2 / 3)) (-1 • φ + u) (-1 • φ + u) = …
    rw [H.linear _ hg _ _ _ hφ hu, H.symm _ _ hg hφ, H.symm _ _ hg hu, H.linear _ hφ _ _ _ hφ hu, H.linear _ hu _ _ _ hφ hu, H.symm _ _ hu hφ]; /-> ⊢ -1 * (-1 * form₁ (Vw (2 / 3)) φ φ + form₁ (Vw (2 / 3)) φ u) + (-1 * form₁ (Vw (2 / 3)) φ u + form₁ (Vw (2 / 3)) u u) = … -/ ring
  have q {g} (hg : Trial g) : form₁ (Vw (2/3)) φ g = ∑ k ∈ range nK, ξ k * ip (vec (qvec k)) g := by
    rw [form_lin (wVw B _) _ (fun _ _ => tpf B _) hg]; simp only [form_pf B _ _ hg]; /-> ⊢ ∑ x ∈ range nK, ξ x * ip (vec fun a t => fac (2 / 3) t * pv (nK + x) a) g = … -/ rfl
  have q1 : form₁ (Vw (2/3)) φ φ = quad nK QP ξ := by
    rw [q hφ]; refine sc fun k _ => ?_
    --> k : ℕ;  x✝ : k < nK  ⊢ ξ k * ip (vec (qvec k)) φ = ∑ j ∈ range nK, ξ k * QP k j * ξ j
    rw [ip_comm, ip_lin _ (fun _ _ => tpf B _) (tvec B _), mul_sum]; refine sc fun l _ => ?_
    --> l : ℕ;  x✝ : l < nK  ⊢ ξ k * (ξ l * ip (pf (nK + l)) (vec (qvec k))) = ξ k * QP k l * ξ l
    rw [ip_comm, GP_eq B]; simp only [QP, skip0]; /-> ⊢ ξ k * (ξ l * ∑ a ∈ range nB, ∑ t ∈ range 4, qvec k a t * GP a t (nK + l)) = (ξ k * ∑ a ∈ range nB, ∑ t ∈ range 4, qvec k a t * GP a t (nK + l)) * ξ l -/ ring
  have q2 : form₁ (Vw (2/3)) φ u = ip r u + quad nK eta ξ := by
    rw [q hu, ip_lin _ (fun _ _ => tvec B _) hu, quad, ← sum_add_distrib]; refine sc fun k _ => ?_
    --> k : ℕ;  x✝ : k < nK
    --> ⊢ ξ k * ip (vec (qvec k)) u = ξ k * ip (vec (rvec k)) u + ∑ j ∈ range nK, ξ k * eta k j * ξ j
    simp only [mul_assoc, ← mul_sum, ← mul_add]; congr 1
    --> ⊢ ip (vec (qvec k)) u = ip (vec (rvec k)) u + ∑ i ∈ range nK, eta k i * ξ i
    simp only [ξ, ef, ip_vec B _ hu, rvec, sub_mul, sum_sub_distrib, sum_lin]
    --> ⊢ ∑ a ∈ range nB, ∑ t ∈ range 4, qvec k a t * ip (bet a t) u = ∑ x ∈ range nB, ∑ x_1 ∈ range 4, qvec k x x_1 * ip (bet x x_1) u - ∑ x ∈ range nB, ∑ i ∈ range nK, eta k i * ∑ j ∈ range 4, evec x j i * ip (bet x j) u + ∑ x ∈ range nK, eta k x * ∑ a ∈ range nB, ∑ t ∈ range 4, evec a t x * ip (bet a t) u
    rw [sum_comm (t := range nK)]; simp only [← mul_sum]; /-> ⊢ … = … - ∑ x ∈ range nK, eta k x * ∑ i ∈ range nB, ∑ j ∈ range 4, evec i j x * ip (bet i j) u + … -/ ring
  have q3 : ip r r = quad nK RR ξ := by
    rw [ip_lin _ (fun _ _ => tvec B _) hr]; refine sc fun k _ => ?_
    --> k : ℕ;  x✝ : k < nK  ⊢ ξ k * ip (vec (rvec k)) r = ∑ j ∈ range nK, ξ k * RR k j * ξ j
    rw [ip_comm, ip_lin _ (fun _ _ => tvec B _) (tvec B _), mul_sum]; refine sc fun l _ => ?_
    --> l : ℕ;  x✝ : l < nK  ⊢ ξ k * (ξ l * ip (vec (rvec l)) (vec (rvec k))) = ξ k * RR k l * ξ l
    rw [ip_comm, RR_eq B]; /-> ⊢ ξ k * (ξ l * ip (vec (rvec k)) (vec (rvec l))) = ξ k * ip (vec (rvec k)) (vec (rvec l)) * ξ l -/ ring
  have q4 : 0 ≤ 1/par 2*ip r r + 2*ip r u + par 2*∫ x, u x^2 := by
    have := F.1.1
    --> this : 0 < par 2
    have h : 0 ≤ ∫ x, 1/par 2*(r x*r x) + 2*(r x*u x) + par 2*u x^2 := integral_nonneg fun x =>
      le_of_le_of_eq (show (0:ℝ) ≤ (r x+par 2*u x)^2/par 2 by positivity) (by field_simp; /-> x : Space  ⊢ (r x + par 2 * u x) ^ 2 = r x * (r x + par 2 * u x * 2) + par 2 ^ 2 * u x ^ 2 -/ ring)
    clear_value r
    simpa (disch := fun_prop) only [integral_add, integral_const_mul, ip] using h
  have q5 : quad nK (fun k l => if k < 60 ∨ l < 60 then 0 else MM (k-60) (l-60)) ξ = quad nO MM (fun p => ip (orb p) u) := by
    unfold quad nK
    --> ⊢ ∑ i ∈ range (60 + nO), ∑ j ∈ range (60 + nO), ξ i * … i j * ξ j = ∑ i ∈ range nO, ∑ j ∈ range nO, (fun p => ip (orb p) u) i * MM i j * (fun p => ip (orb p) u) j
    rw [sum_range_add, sum_eq_zero fun i hi => by simp [mem_range.1 hi], zero_add]; refine sc fun p hp => ?_
    --> p : ℕ;  hp : p < nO
    --> ⊢ ∑ j ∈ range (60 + nO), ξ (60 + p) * … (60 + p) j * ξ j = ∑ j ∈ range nO, (fun p => ip (orb p) u) p * MM p j * (fun p => ip (orb p) u) j
    rw [sum_range_add, sum_eq_zero fun i hi => by simp [mem_range.1 hi], zero_add]; refine sc fun q hq => ?_
    --> q : ℕ;  hq : q < nO
    --> ⊢ ξ (60 + p) * … (60 + p) (60 + q) * ξ (60 + q) = (fun p => ip (orb p) u) p * MM p q * (fun p => ip (orb p) u) q
    simp [ξ, ef_orb B F, hp, hq]
  have P : 0 ≤ quad nK _ ξ := F.2.2.2.1 ξ
  --> P : 0 ≤ quad nK (fun k l => 2 * eta k l - QP k l - 2 / 3 * ∑ i ∈ range 30, SP i k * SP i l - 1 / 3 * ∑ i ∈ range 30, SP (30 + i) k * SP (30 + i) l - 1 / par 2 * RR k l - if k < 60 ∨ l < 60 then 0 else MM (k - 60) (l - 60)) ξ
  rw [quad_sub, quad_sub, quad_sub, quad_sub, quad_sub, quad_mul, quad_mul, quad_mul, quad_mul, quad_sum, quad_sum] at P
  --> P : 0 ≤ 2 * quad nK eta ξ - quad nK QP ξ - 2 / 3 * ∑ a ∈ range 30, quad nK (fun k l => SP a k * SP a l) ξ - 1 / 3 * ∑ a ∈ range 30, quad nK (fun k l => SP (30 + a) k * SP (30 + a) l) ξ - 1 / par 2 * quad nK RR ξ - quad nK (fun k l => …) ξ
  rw [q3] at q4
  --> q4 : 0 ≤ 1 / par 2 * quad nK RR ξ + 2 * ip r u + par 2 * ∫ (x : Space), u x ^ 2
  linarith [mix hg]
end HB
end
end

-- Module Lst
def Lst.Facts : Prop :=
  (∀ «b» : ℕ, «b» < (16 : ℕ) → (∀ «i» : ℕ, «i» < (Numerics.«dn» «b») → (((Numerics.«dq» «b» «i») ≤ (Numerics.«dp» «b» «i»)) ∧ (((Numerics.«dp» «b» «i») < (Numerics.«dim» «b»)) ∧ (((Numerics.«dpos» «b» (Numerics.«dp» «b» «i») (Numerics.«dq» «b» «i»)) = «i») ∧ (((«b» % (8 : ℕ)) < (4 : ℕ)) ∨ ((Numerics.«dq» «b» «i») < (Numerics.«dp» «b» «i»)))))))) ∧
  (∀ «b» : ℕ, «b» < (16 : ℕ) → (∀ «p» : ℕ, «p» < (Numerics.«dim» «b») → (∀ «q» : ℕ, «q» < (Numerics.«dim» «b») → (((Numerics.«dpos» «b» «p» «q») = (Numerics.«dpos» «b» «q» «p»)) ∧ (((Numerics.«dn» «b») ≤ (Numerics.«dpos» «b» «p» «q»)) ∨ (((Numerics.«dp» «b» (Numerics.«dpos» «b» «p» «q»)) = (max «p» «q»)) ∧ ((Numerics.«dq» «b» (Numerics.«dpos» «b» «p» «q»)) = (min «p» «q»)))))))) ∧
  True
section
noncomputable section
namespace HB
open QM Finset Numerics
def gem (t b k p q : ℕ) : ℝ := sg b p q * gv t b k (dpos b p q)
lemma sgn_cases (b) : sgn b = 1 ∨ sgn b = -1 := by unfold sgn; /-> ⊢ (if b % 8 < 4 then 1 else -1) = 1 ∨ (if b % 8 < 4 then 1 else -1) = -1 -/ split_ifs <;> simp
variable (L : Lst.Facts)
include L
lemma sg_swap {b p q} (hb : b < 16) (hp : p < dim b) (hq : q < dim b) : sg b q p = sgn b * sg b p q := by
  obtain ⟨e, h⟩ := L.2.1 b hb p hp q hq
  --> e : dpos b p q = dpos b q p
  --> h : dn b ≤ dpos b p q ∨ dp b (dpos b p q) = max p q ∧ dq b (dpos b p q) = min p q
  have := L.1 b hb (dpos b p q)
  --> this : dpos b p q < dn b → dq b (dpos b p q) ≤ dp b (dpos b p q) ∧ dp b (dpos b p q) < dim b ∧ dpos b (dp b (dpos b p q)) (dq b (dpos b p q)) = dpos b p q ∧ (b % 8 < 4 ∨ dq b (dpos b p q) < dp b (dpos b p q))
  unfold sg sgn; rw [← e]; /-> ⊢ (if dpos b p q < dn b then if p ≤ q then 1 else if b % 8 < 4 then 1 else -1 else 0) = (if b % 8 < 4 then 1 else -1) * if dpos b p q < dn b then if q ≤ p then 1 else if b % 8 < 4 then 1 else -1 else 0 -/ split_ifs <;> first | omega | norm_num
lemma sg_val {b p q} (hb : b < 16) (hp : p < dim b) (hq : q < dim b) (f : ℕ → ℕ → ℝ) (hf : f q p = sgn b * f p q) :
    sg b p q * f (dp b (dpos b p q)) (dq b (dpos b p q)) = if dpos b p q < dn b then f p q else 0 := by
  obtain ⟨-, h⟩ := L.2.1 b hb p hp q hq
  --> h : dn b ≤ dpos b p q ∨ dp b (dpos b p q) = max p q ∧ dq b (dpos b p q) = min p q
  unfold sg; split_ifs
  --> h✝¹ : dpos b p q < dn b;  h✝ : q ≤ p  ⊢ 1 * f (dp b (dpos b p q)) (dq b (dpos b p q)) = f p q
  · rw [one_mul]; /-> ⊢ f (dp b (dpos b p q)) (dq b (dpos b p q)) = f p q -/ congr 1 <;> omega
  --> h✝¹ : dpos b p q < dn b;  h✝ : ¬q ≤ p  ⊢ sgn b * f (dp b (dpos b p q)) (dq b (dpos b p q)) = f p q
  · rw [show dp b _ = q by omega, show dq b _ = p by omega, hf]; /-> ⊢ sgn b * (sgn b * f p q) = f p q -/ rcases sgn_cases b with e | e <;> simp [e]
  --> h✝ : ¬dpos b p q < dn b  ⊢ 0 * f (dp b (dpos b p q)) (dq b (dpos b p q)) = 0
  · simp
lemma list_sum {b} (hb : b < 16) (x : ℕ → ℝ) (f : ℕ → ℕ → ℝ) : ∑ p ∈ range (dim b), ∑ q ∈ range (dim b), sg b p q * x (dpos b p q) * f p q =
    ∑ i ∈ range (dn b), x i * hw b i * (f (dp b i) (dq b i) + sgn b * f (dq b i) (dp b i)) := by
  have k (p) (hp : p < dim b) (q) (hq : q < dim b) : sg b p q * x (dpos b p q) * f p q = ∑ i ∈ range (dn b), x i*hw b i*((if q = dq b i then if p = dp b i then f p q else 0 else 0) + sgn b*(if q = dp b i then if p = dq b i then f p q else 0 else 0)) := by
    obtain ⟨e, h⟩ := L.2.1 b hb p hp q hq
    --> e : dpos b p q = dpos b q p
    --> h : dn b ≤ dpos b p q ∨ dp b (dpos b p q) = max p q ∧ dq b (dpos b p q) = min p q
    trans ∑ i ∈ range (dn b), if dpos b p q = i then (if q ≤ p then 1 else sgn b)*x i*f p q else 0
    --> ⊢ sg b p q * x (dpos b p q) * f p q = ∑ i ∈ range (dn b), if dpos b p q = i then (if q ≤ p then 1 else sgn b) * x i * f p q else 0
    · simp [sg]
    --> ⊢ (∑ i ∈ range (dn b), if dpos b p q = i then (if q ≤ p then 1 else sgn b) * x i * f p q else 0) = …
    refine sc fun i hi => ?_
    --> i : ℕ;  hi : i < dn b  ⊢ (if dpos b p q = i then … else 0) = …
    have l := L.1 b hb i hi
    --> l : dq b i ≤ dp b i ∧ dp b i < dim b ∧ dpos b (dp b i) (dq b i) = i ∧ (b % 8 < 4 ∨ dq b i < dp b i)
    by_cases z : dpos b p q = i
    --> z : dpos b p q = i
    · rw [z] at h; rw [if_pos z]; unfold hw sgn; /-> h : dn b ≤ i ∨ dp b i = max p q ∧ dq b i = min p q  ⊢ (if q ≤ p then 1 else if b % 8 < 4 then 1 else -1) * x i * f p q = (x i * if dp b i = dq b i then 1 / 2 else 1) * (… + (if b % 8 < 4 then 1 else -1) * …) -/ split_ifs <;> first | omega | ring
    --> z : ¬dpos b p q = i
    · have a : ¬(q = dq b i ∧ p = dp b i) := by rintro ⟨rfl, rfl⟩; /-> hq : dq b i < dim b;  hp : dp b i < dim b;  e : dpos b (dp b i) (dq b i) = dpos b (dq b i) (dp b i);  h : dn b ≤ dpos b (dp b i) (dq b i) ∨ dp b (dpos b (dp b i) (dq b i)) = max (dp b i) (dq b i) ∧ dq b (dpos b (dp b i) (dq b i)) = min (dp b i) (dq b i);  z : ¬dpos b (dp b i) (dq b i) = i  ⊢ False -/ omega
      have c : ¬(q = dp b i ∧ p = dq b i) := by rintro ⟨rfl, rfl⟩; /-> hq : dp b i < dim b;  hp : dq b i < dim b;  e : dpos b (dq b i) (dp b i) = dpos b (dp b i) (dq b i);  h : dn b ≤ dpos b (dq b i) (dp b i) ∨ dp b (dpos b (dq b i) (dp b i)) = max (dq b i) (dp b i) ∧ dq b (dpos b (dq b i) (dp b i)) = min (dq b i) (dp b i);  z : ¬dpos b (dq b i) (dp b i) = i;  a : ¬(dp b i = dq b i ∧ dq b i = dp b i)  ⊢ False -/ omega
      simp [z, ← ite_and, a, c]
  rw [sc fun p hp => (sc (k p hp)).trans sum_comm, sum_comm]
  --> ⊢ ∑ y ∈ range (dn b), ∑ x_1 ∈ range (dim b), ∑ x_2 ∈ range (dim b), x y * hw b y * ((if x_2 = dq b y then if x_1 = dp b y then f x_1 x_2 else 0 else 0) + sgn b * if x_2 = dp b y then if x_1 = dq b y then f x_1 x_2 else 0 else 0) = …
  refine sc fun i hi => ?_
  --> i : ℕ;  hi : i < dn b
  --> ⊢ ∑ x_1 ∈ range (dim b), ∑ x_2 ∈ range (dim b), x i * hw b i * ((if x_2 = dq b i then if x_1 = dp b i then f x_1 x_2 else 0 else 0) + sgn b * if x_2 = dp b i then if x_1 = dq b i then f x_1 x_2 else 0 else 0) = …
  have l := L.1 b hb i hi
  --> l : dq b i ≤ dp b i ∧ dp b i < dim b ∧ dpos b (dp b i) (dq b i) = i ∧ (b % 8 < 4 ∨ dq b i < dp b i)
  simp only [← mul_sum, sum_add_distrib]; /-> ⊢ x i * hw b i * ((∑ x ∈ range (dim b), ∑ x_1 ∈ range (dim b), if x_1 = dq b i then if x = dp b i then f x x_1 else 0 else 0) + sgn b * ∑ i_1 ∈ range (dim b), ∑ i_2 ∈ range (dim b), if i_2 = dp b i then if i_1 = dq b i then f i_1 i_2 else 0 else 0) = … -/ simp [l.2.1, l.1.trans_lt l.2.1]
end HB
end
end

-- Module Eri
def Eri.Facts : Prop :=
  (∀ «a» : ℕ, «a» < Numerics.«nP» → (∀ «c» : ℕ, «c» < Numerics.«nP» → (∀ «k» : ℕ, «k» < (3 : ℕ) → (((Numerics.«pid» «a» «c» «k») < Numerics.«nJ») ∧ (((Numerics.«qx» (Numerics.«pid» «a» «c» «k»)) = (Numerics.«qx» (Numerics.«pid» «a» «c» (0 : ℕ)))) ∧ (((Numerics.«xe» … (the rest restates the numerics in Lean)
section
noncomputable section
namespace HB
open QM Finset Numerics HermiteGaussian
def H3 (a b c : ℕ) (F : ℕ → ℕ → ℕ → ℝ) := ∑ t ∈ range (qi a+qj a+1), EJ 0 a t * ∑ u ∈ range (qi b+qj b+1), EJ 0 b u * ∑ v ∈ range (qi c+qj c+1), EJ 1 c v * F t u v
lemma H3_sum (a b c n) (F : ℕ → ℕ → ℕ → ℕ → ℝ) : H3 a b c (fun t u v => ∑ i ∈ range n, F i t u v) = ∑ i ∈ range n, H3 a b c (F i) := by
  induction n with
  --> ⊢ (H3 a b c fun t u v => ∑ i ∈ range 0, F i t u v) = ∑ i ∈ range 0, H3 a b c (F i)
  | zero => simp [H3]
  --> ih : (H3 a b c fun t u v => ∑ i ∈ range n, F i t u v) = ∑ i ∈ range n, H3 a b c (F i)
  --> ⊢ (H3 a b c fun t u v => ∑ i ∈ range (n + 1), F i t u v) = ∑ i ∈ range (n + 1), H3 a b c (F i)
  | succ n ih => simp only [sum_range_succ _ n, ← ih]; /-> ⊢ (H3 a b c fun t u v => ∑ i ∈ range n, F i t u v + F n t u v) = (H3 a b c fun t u v => ∑ i ∈ range n, F i t u v) + H3 a b c (F n) -/ simp only [H3, mul_add, sum_add_distrib]
lemma H3_prod (a b c) (f g h : ℕ → ℝ) : H3 a b c (fun t u v => f t*g u*h v) = (∑ t ∈ range (qi a+qj a+1), EJ 0 a t*f t) * (∑ t ∈ range (qi b+qj b+1), EJ 0 b t*g t) * (∑ t ∈ range (qi c+qj c+1), EJ 1 c t*h t) := by
  rw [mul_assoc, sum_mul]; refine sc fun _ _ => ?_
  --> x✝ : x✝¹ < qi a + qj a + 1
  --> ⊢ EJ 0 a x✝¹ * ∑ u ∈ range (qi b + qj b + 1), EJ 0 b u * ∑ v ∈ range (qi c + qj c + 1), EJ 1 c v * (fun t u v => f t * g u * h v) x✝¹ u v = EJ 0 a x✝¹ * f x✝¹ * ((∑ t ∈ range (qi b + qj b + 1), EJ 0 b t * g t) * …)
  rw [sum_mul]; simp only [mul_sum]; /-> ⊢ ∑ x ∈ range (qi b + qj b + 1), ∑ i ∈ range (qi c + qj c + 1), EJ 0 a x✝¹ * (EJ 0 b x * (EJ 1 c i * (f x✝¹ * g x * h i))) = ∑ x ∈ range (qi b + qj b + 1), ∑ i ∈ range (qi c + qj c + 1), EJ 0 a x✝¹ * f x✝¹ * (EJ 0 b x * g x * (EJ 1 c i * h i)) -/ exact sc fun _ _ => sc fun _ _ => by ring
variable (B : Base.Facts)
include B
lemma eri6_eq (i j k I J K) (h1 : qx j = qx i) (h2 : qx k = qx i) (h3 : qx J = qx I) (h4 : qx K = qx I) (p : 0 < xp (qx i)) (q : 0 < xp (qx I)) :
    ∫ x, ∫ y, gg (xe (qx i)) (qi i) (qi j) (qi k) x * gg (xf (qx i)) (qj i) (qj j) (qj k) x * (gg (xe (qx I)) (qi I) (qi J) (qi K) y * gg (xf (qx I)) (qj I) (qj J) (qj K) y) * gs 3 ‖x-y‖ = eri6 i j k I J K := by
  have w : Weight fun x : Space => gs 3 ‖x‖ := (temp_gs B (by omega) (by fun_prop)).weight
  unfold gg
  --> ⊢ ∫ (x : Space) (y : Space), gto (ea (xe (qx i))) (pt (zc (ec (xe (qx i))))) ![qi i, qi j, qi k] x * gto (ea (xf (qx i))) (pt (zc (ec (xf (qx i))))) ![qj i, qj j, qj k] x * (gto (ea (xe (qx I))) (pt (zc (ec (xe (qx I))))) ![qi I, qi J, qi K] y * gto (ea (xf (qx I))) (pt (zc (ec (xf (qx I))))) ![qj I, qj J, qj K] y) * gs 3 ‖x - y‖ = eri6 i j k I J K
  rw [gto_interaction p q w]
  have hs {i j k} (h1 : qx j = qx i) (h2 : qx k = qx i) (F) : hermiteSum (ea (xe (qx i))) (pt (zc (ec (xe (qx i))))) ![qi i,qi j,qi k] (ea (xf (qx i))) (pt (zc (ec (xf (qx i))))) ![qj i,qj j,qj k] F = H3 i j k fun t u v => F ![t,u,v] := by
    rw [hs_eq]; /-> ⊢ ∑ t ∈ range (qi i + qj i + 1), EE 0 (xe (qx i)) (xf (qx i)) (qi i) (qj i) t * ∑ u ∈ range (qi j + qj j + 1), EE 0 (xe (qx i)) (xf (qx i)) (qi j) (qj j) u * ∑ v ∈ range (qi k + qj k + 1), EE 1 (xe (qx i)) (xf (qx i)) (qi k) (qj k) v * F ![t, u, v] = H3 i j k fun t u v => F ![t, u, v] -/ simp only [H3, EJ, h1, h2]
  simp only [hs h1 h2, hs h3 h4, pc_eq, ← xp.eq_1]
  --> ⊢ (H3 i j k fun t u v => H3 I J K fun t_1 u_1 v_1 => ∫ (x : Space) (y : Space), hermiteGauss (xp (qx i)) ![t, u, v] (pt (ppc 1 (xe (qx i)) (xf (qx i))) - x) * hermiteGauss (xp (qx I)) ![t_1, u_1, v_1] (pt (ppc 1 (xe (qx I)) (xf (qx I))) - y) * gs 3 ‖x - y‖) = eri6 i j k I J K
  have key (t u v t' u' v' : ℕ) : ∫ x, ∫ y, hermiteGauss (xp (qx i)) ![t,u,v] (pt (ppc 1 (xe (qx i)) (xf (qx i))) - x) * hermiteGauss (xp (qx I)) ![t',u',v'] (pt (ppc 1 (xe (qx I)) (xf (qx I))) - y) * gs 3 ‖x-y‖ =
      ∑ n ∈ range nT, ((-1)^t'*DD 0 (qx i) (qx I) n (t+t')) * ((-1)^u'*DD 0 (qx i) (qx I) n (u+u')) * ((-1)^v'*DD 1 (qx i) (qx I) n (v+v')) := by
    have m : 0 < xmu (qx i) (qx I) := by unfold xmu; /-> ⊢ 0 < xp (qx i) * xp (qx I) / (xp (qx i) + xp (qx I)) -/ positivity
    rw [hermiteGauss_interaction p q w, ← xmu]; unfold gs
    --> ⊢ (-1) ^ (![t', u', v'] 0 + ![t', u', v'] 1 + ![t', u', v'] 2) * √(Real.pi / (xp (qx i) + xp (qx I))) ^ 3 * ∫ (x : Space), (∑ t ∈ range (gn 3), gc 3 t * Real.exp (-ga 3 t * ‖x - pt (ppc 1 (xe (qx I)) (xf (qx I)))‖ ^ 2)) * hermiteGauss (xmu (qx i) (qx I)) (![t, u, v] + ![t', u', v']) … = …
    rw [int_lin _ _ _ _ fun n h => by have := B.2.1 3 (by omega) n (mem_range.1 h); fun_prop (disch := assumption), mul_sum]
    --> ⊢ ∑ i_1 ∈ range (gn 3), … * (gc 3 i_1 * ∫ (x : Space), Real.exp (-ga 3 i_1 * …) * …) = …
    refine sc fun n h => ?_
    --> n : ℕ;  h : n < gn 3  ⊢ … * (gc 3 n * ∫ (x : Space), Real.exp (-ga 3 n * …) * …) = …
    rw [hermiteGauss_gaussian m (B.2.1 3 (by omega) n h)]
    --> ⊢ … * (gc 3 n * (√(Real.pi / (xmu (qx i) (qx I) + ga 3 n)) ^ 3 * hermiteGauss (xmu (qx i) (qx I) * ga 3 n / (xmu (qx i) (qx I) + ga 3 n)) (![t, u, v] + ![t', u', v']) (pt (ppc 1 (xe (qx i)) (xf (qx i))) - pt (ppc 1 (xe (qx I)) (xf (qx I)))))) = …
    have z (e f) : ppc 0 e f = 0 := by simp [ppc, cen]
    simp only [DD, hD, hder_eq, z]
    simp [hermiteGauss_eq_prod, Fin.prod_univ_three]; ring
  simp only [key, H3_sum, H3_prod]
  simp only [eri6, TT, ES, h1, h2, h3, h4, mul_assoc, mul_left_comm (EJ _ _ _) ((-1:ℝ)^_)]
variable (F : Eri.Facts)
include F
lemma eri_eq {a c b d} (ha : a < nP) (hc : c < nP) (hb : b < nP) (hd : d < nP) : ∫ x, ∫ y, chi a x*chi c x*(chi b y*chi d y)*gs 3 ‖x-y‖ = eri a c b d := by
  have k {a c} (ha : a < nP) (hc : c < nP) : 0 < xp (qx (pid a c 0)) ∧ ∀ x, chi a x*chi c x = gg (xe (qx (pid a c 0))) (qi (pid a c 0)) (qi (pid a c 1)) (qi (pid a c 2)) x * gg (xf (qx (pid a c 0))) (qj (pid a c 0)) (qj (pid a c 1)) (qj (pid a c 2)) x := by
    have h := F.1 a ha c hc
    --> h : ∀ k < 3, pid a c k < nJ ∧ qx (pid a c k) = qx (pid a c 0) ∧ xe (qx (pid a c 0)) = pe (fst_ a c) ∧ xf (qx (pid a c 0)) = pe (a + c - fst_ a c) ∧ qi (pid a c k) = pl (fst_ a c) k ∧ qj (pid a c k) = pl (a + c - fst_ a c) k
    have := B.2.2.1 a (ha.trans_le B.1.2.2.2)
    --> this : 0 < ea (pe a)
    have := B.2.2.1 c (hc.trans_le B.1.2.2.2)
    --> this : 0 < ea (pe c)
    simp only [xp, (h 0 (by omega)).2.2, (h 1 (by omega)).2.2, (h 2 (by omega)).2.2, fst_]
    split_ifs <;> simp [chi, mul_comm] <;> positivity
  simp only [(k ha hc).2, (k hb hd).2]
  --> ⊢ ∫ (x : Space) (y : Space), gg (xe (qx (pid a c 0))) (qi (pid a c 0)) (qi (pid a c 1)) (qi (pid a c 2)) x * gg (xf (qx (pid a c 0))) (qj (pid a c 0)) (qj (pid a c 1)) (qj (pid a c 2)) x * (gg (xe (qx (pid b d 0))) (qi (pid b d 0)) (qi (pid b d 1)) (qi (pid b d 2)) y * gg (xf (qx (pid b d 0))) (qj (pid b d 0)) (qj (pid b d 1)) (qj (pid b d 2)) y) * gs 3 ‖x - y‖ = eri a c b d
  exact eri6_eq B _ _ _ _ _ _ (F.1 a ha c hc 1 (by omega)).2.1 (F.1 a ha c hc 2 (by omega)).2.1 (F.1 b hb d hd 1 (by omega)).2.1 (F.1 b hb d hd 2 (by omega)).2.1 (k ha hc).1 (k hb hd).1
omit B in
lemma eri_par {a c b d} (ha : a < nP) (hc : c < nP) (hb : b < nP) (hd : d < nP) (h : (pl a 0+pl c 0+pl b 0+pl d 0)%2 = 1 ∨ (pl a 1+pl c 1+pl b 1+pl d 1)%2 = 1) : eri a c b d = 0 := by
  have k {a c} (ha : a < nP) (hc : c < nP) (k) (hk : k < 3) : pid a c k < nJ ∧ qi (pid a c k)+qj (pid a c k) = pl a k+pl c k := by
    have h := F.1 a ha c hc k hk
    --> h : pid a c k < nJ ∧ qx (pid a c k) = qx (pid a c 0) ∧ xe (qx (pid a c 0)) = pe (fst_ a c) ∧ xf (qx (pid a c 0)) = pe (a + c - fst_ a c) ∧ qi (pid a c k) = pl (fst_ a c) k ∧ qj (pid a c k) = pl (a + c - fst_ a c) k
    simp only [h.1, h.2.2, fst_]; /-> ⊢ True ∧ pl (if pe c ≤ pe a then a else c) k + pl (a + c - if pe c ≤ pe a then a else c) k = pl a k + pl c k -/ split_ifs <;> simp [add_comm]
  unfold eri eri6
  --> ⊢ ∑ t ∈ range nT, TT 0 (pid a c 0) (pid b d 0) t * TT 0 (pid a c 1) (pid b d 1) t * TT 1 (pid a c 2) (pid b d 2) t = 0
  refine sum_eq_zero fun t ht => ?_
  --> t : ℕ;  ht : t ∈ range nT
  have z (i) (hi : i < 3) (h : (pl a i+pl c i+pl b i+pl d i)%2 = 1) : TT 0 (pid a c i) (pid b d i) t = 0 :=
    have u := k ha hc i hi; have v := k hb hd i hi
    (F.2.1 _ u.1 _ v.1 t (mem_range.1 ht)).resolve_left (by omega)
  rcases h with h | h <;> simp [z _ (by omega) h]
end HB
end
end

-- Module Baz
def Baz.Facts : Prop :=
  (∀ «b» : ℕ, «b» < (8 : ℕ) → (∀ «k» : ℕ, «k» < (Numerics.«gk» (0 : ℕ) «b») → (((Numerics.«gl» (0 : ℕ) «b» «k») ≤ (Numerics.«dn» «b»)) ∧ (((Numerics.«bl» «b» «k») ≤ (Numerics.«dn» («b» + (8 : ℕ)))) ∧ (∀ «i» : ℕ, «i» < (Numerics.«gl» (0 : ℕ) «b» «k») → ((Numerics.«il» «b» … (the rest restates the numerics in Lean)
section
noncomputable section
namespace HB
open QM Finset Numerics
def pr (f : ℕ → Space → ℝ) (p q : ℕ) (y : Config 2) := f p (y 0)*f q (y 1)
def ph (b j : ℕ) (y : Config 2) := pr chi (dp (b+8) j) (dq (b+8) j) y + sgn (b+8)*pr chi (dq (b+8) j) (dp (b+8) j) y
def Gem (b k : ℕ) (y : Config 2) := ∑ p ∈ range nO ×ˢ range nO, gem 0 b k p.1 p.2 * pr orb p.1 p.2 y
def Cw (y : Config 2) := gs 3 ‖y 0 - y 1‖
def cp (f g : Config 2 → ℝ) := ∫ y, Cw y*(f y*g y)
lemma cp_comm (f g) : cp f g = cp g f := by simp only [cp, mul_comm (f _)]
lemma sgn8 (b) : sgn (b+8) = sgn b := by simp [sgn]
lemma dim8 (b) : dim (b+8) = nP := by simp [dim]
lemma lget_eq (b k j) : lget b k j = lraw b k j := by unfold lget lA lB; /-> ⊢ (if b = 0 ∧ nS ≤ j then lraw 0 k j else lraw b k j) = lraw b k j -/ split_ifs with h <;> simp [h]
lemma lfast_eq (b k j) : lfast b k j = lrow b k (dp (b+8) j) (dq (b+8) j) := by simp only [lfast, lrow, skip0, gB, uB, ite_self]
lemma clraw_eq (b j k) : clraw b j k = ∑ d ∈ range (bl b k-j), ctri b j d*lget b k (j+d) := by simp only [clraw, lget_eq, lB, ite_self]
lemma ctri_eq {b j d} (h : j+d < dn (b+8)) : ctri b j d = craw (b+8) j d := by
  have e (u v) : cget b u v = cfold (b+8) u v := by unfold cget cA cB; /-> ⊢ (if b = 0 then cfold 8 u v else cfold (b - 1 + 9) u v) = cfold (b + 8) u v -/ split_ifs <;> congr 1 <;> omega
  simp only [ctri, e, cfold]; split_ifs <;> first | omega | (congr 1 <;> omega)
lemma tri2 (f : ℕ → ℕ → ℝ) (h : ∀ a b, f a b = f b a) (n) : ∑ a ∈ range n, ∑ b ∈ range n, f a b = ∑ j ∈ range n, ∑ d ∈ range (n-j), (if d = 0 then 1 else 2)*f (j+d) j := by
  induction n with
  --> ⊢ ∑ a ∈ range 0, ∑ b ∈ range 0, f a b = ∑ j ∈ range 0, ∑ d ∈ range (0 - j), …
  | zero => simp
  | succ n ih =>
    --> ih : ∑ a ∈ range n, ∑ b ∈ range n, f a b = ∑ j ∈ range n, ∑ d ∈ range (n - j), (if d = 0 then 1 else 2) * f (j + d) j
    --> ⊢ ∑ a ∈ range (n + 1), ∑ b ∈ range (n + 1), f a b = ∑ j ∈ range (n + 1), ∑ d ∈ range (n + 1 - j), …
    symm
    --> ⊢ … = ∑ a ∈ range (n + 1), ∑ b ∈ range (n + 1), f a b
    rw [sum_range_succ, sc fun j hj => show _ = ∑ d ∈ range (n-j), (if d = 0 then 1 else 2)*f (j+d) j + 2*f n j by
      rw [show n+1-j = n-j+1 by omega, sum_range_succ, if_neg (by omega), show j+(n-j) = n by omega]]
    --> ⊢ ∑ i ∈ range n, (∑ d ∈ range (n - i), (if d = 0 then 1 else 2) * f (i + d) i + 2 * f n i) + ∑ d ∈ range (n + 1 - n), (if d = 0 then 1 else 2) * f (n + d) n = …
    rw [sum_add_distrib, ← ih]; simp [sum_range_succ, sum_add_distrib, h _ n, ← mul_sum]; /-> ⊢ ∑ a ∈ range n, ∑ b ∈ range n, f a b + 2 * ∑ i ∈ range n, f n i + f n n = ∑ a ∈ range n, ∑ b ∈ range n, f a b + ∑ i ∈ range n, f n i + (∑ i ∈ range n, f n i + f n n) -/ ring
lemma rlin {ι : Type} (s : Finset ι) (c : ι → ℝ) {f : ι → Config 2 → ℝ} (h : ∀ i ∈ s, Rapid (f i)) : Rapid fun x => ∑ i ∈ s, c i*f i x :=
  Rapid.sum _ fun i hi => by have := h i hi; fun_prop
lemma r_pr {f : ℕ → Space → ℝ} {p q} (a : Trial (f p)) (b : Trial (f q)) : Rapid (pr f p q) := by
  unfold pr; generalize f p = u at *; generalize f q = v at *; /-> u : Space → ℝ;  a : Trial u;  v : Space → ℝ;  b : Trial v  ⊢ Rapid fun y => u (y 0) * v (y 1) -/ fun_prop
variable (B : Base.Facts)
include B
lemma tCw : Tempered Cw := temp_gs B (by omega) (by fun_prop)
lemma cp_lin {n} {f : ℕ → Config 2 → ℝ} {g} (c : ℕ → ℝ) (h : ∀ i < n, Rapid (f i)) (hg : Rapid g) : cp (fun y => ∑ i ∈ range n, c i*f i y) g = ∑ i ∈ range n, c i*cp (f i) g := by
  have := tCw B
  --> this : Tempered Cw
  simp only [cp, mul_left_comm (Cw _)]
  --> ⊢ ∫ (y : Config 2), (∑ i ∈ range n, c i * f i y) * (Cw y * g y) = ∑ x ∈ range n, c x * ∫ (y : Config 2), f x y * (Cw y * g y)
  exact int_lin _ _ _ _ fun i hi => by have := h i (mem_range.1 hi); /-> i : ℕ;  hi : i ∈ range n;  this : Rapid (f i)  ⊢ Integrable (fun x => f i x * (Cw x * g x)) volume -/ fun_prop
lemma cp_ll {n m} {f g : ℕ → Config 2 → ℝ} (c d : ℕ → ℝ) (h : ∀ i < n, Rapid (f i)) (hg : ∀ i < m, Rapid (g i)) : cp (fun y => ∑ i ∈ range n, c i*f i y) (fun y => ∑ i ∈ range m, d i*g i y) = ∑ i ∈ range n, ∑ j ∈ range m, c i*cp (f i) (g j)*d j := by
  rw [cp_lin B _ h (rlin _ _ fun i hi => hg i (mem_range.1 hi))]; refine sc fun i hi => ?_
  --> i : ℕ;  hi : i < n
  --> ⊢ (c i * cp (f i) fun x => ∑ i ∈ range m, d i * g i x) = ∑ j ∈ range m, c i * cp (f i) (g j) * d j
  rw [cp_comm, cp_lin B _ hg (h i hi), mul_sum]; /-> ⊢ ∑ i_1 ∈ range m, c i * (d i_1 * cp (g i_1) (f i)) = ∑ j ∈ range m, c i * cp (f i) (g j) * d j -/ exact sc fun _ _ => by rw [cp_comm]; /-> x✝ : x✝¹ < m  ⊢ c i * (d x✝¹ * cp (f i) (g x✝¹)) = c i * cp (f i) (g x✝¹) * d x✝¹ -/ ring
lemma r_chi {a c} (ha : a < nP) (hc : c < nP) : Rapid (pr chi a c) := r_pr (trial_chi B (ha.trans_le B.1.2.2.2)) (trial_chi B (hc.trans_le B.1.2.2.2))
lemma r_Gem (b k) : Rapid (Gem b k) := rlin _ _ fun _ _ => r_pr (trial_orb B _) (trial_orb B _)
lemma cp_pr (E : Eri.Facts) {a b c d} (ha : a < nP) (hb : b < nP) (hc : c < nP) (hd : d < nP) : cp (pr chi a b) (pr chi c d) = eri a c b d ∧ cp (pr chi b a) (pr chi d c) = eri a c b d := by
  have := tCw B; have := r_chi B ha hb; have := r_chi B hc hd; have := r_chi B hb ha; have := r_chi B hd hc
  --> this✝³ : Tempered Cw;  this✝² : Rapid (pr chi a b);  this✝¹ : Rapid (pr chi c d)
  --> this✝ : Rapid (pr chi b a);  this : Rapid (pr chi d c)
  rw [← eri_eq B E ha hc hb hd]; constructor
  --> ⊢ cp (pr chi a b) (pr chi c d) = ∫ (x : Space) (y : Space), chi a x * chi c x * (chi b y * chi d y) * gs 3 ‖x - y‖
  · rw [cp, (integral_two_particles (by fun_prop)).1]; congr; ext x; congr; ext y; simp [pr, Cw]; /-> x y : Space  ⊢ gs 3 ‖x - y‖ * (chi a x * chi b y * (chi c x * chi d y)) = … -/ ring
  --> ⊢ cp (pr chi b a) (pr chi d c) = ∫ (x : Space) (y : Space), chi a x * chi c x * (chi b y * chi d y) * gs 3 ‖x - y‖
  · rw [cp, (integral_two_particles (by fun_prop)).2]; congr; ext x; congr; ext y; simp [pr, Cw, norm_sub_rev y]; /-> x y : Space  ⊢ gs 3 ‖x - y‖ * (chi b y * chi a x * (chi d y * chi c x)) = … -/ ring
variable (L : Lst.Facts)
include L
omit B in
lemma lt8 {b j} (hb : b < 8) (hj : j < dn (b+8)) : dp (b+8) j < nP ∧ dq (b+8) j < nP := by
  have := L.1 (b+8) (by omega) j hj; rw [dim8] at this; /-> this : dq (b + 8) j ≤ dp (b + 8) j ∧ dp (b + 8) j < nP ∧ dpos (b + 8) (dp (b + 8) j) (dq (b + 8) j) = j ∧ ((b + 8) % 8 < 4 ∨ dq (b + 8) j < dp (b + 8) j) -/ omega
lemma r_ph {b} (hb : b < 8) (j) (hj : j < dn (b+8)) : Rapid (ph b j) := by
  obtain ⟨p, q⟩ := lt8 L hb hj
  --> p : dp (b + 8) j < nP;  q : dq (b + 8) j < nP
  have := r_chi B p q; have := r_chi B q p; unfold ph; /-> this✝ : Rapid (pr chi (dp (b + 8) j) (dq (b + 8) j));  this : Rapid (pr chi (dq (b + 8) j) (dp (b + 8) j))  ⊢ Rapid fun y => pr chi (dp (b + 8) j) (dq (b + 8) j) y + sgn (b + 8) * pr chi (dq (b + 8) j) (dp (b + 8) j) y -/ fun_prop
variable (F : Baz.Facts)
include F
omit B in
lemma Gem_eq {b k} (hb : b < 8) (hk : k < gk 0 b) (y) : Gem b k y = ∑ j ∈ range (dn (b+8)), lraw b k j*ph b j y := by
  obtain ⟨f1, f2, f3⟩ := F.1 b hb k hk
  --> f1 : gl 0 b k ≤ dn b;  f2 : bl b k ≤ dn (b + 8);  f3 : ∀ i < gl 0 b k, il b i ≤ bl b k
  have sy (a c) : lrow b k c a = sgn (b+8)*lrow b k a c := by
    simp only [lrow, skip0, mul_sum, sgn8, uu]; /-> ⊢ ∑ i ∈ range (gl 0 b k), gv 0 b k i * (hw b i * (OT c (dp b i) * OT a (dq b i) + sgn b * (OT c (dq b i) * OT a (dp b i)))) = ∑ i ∈ range (gl 0 b k), sgn b * (gv 0 b k i * (hw b i * (OT a (dp b i) * OT c (dq b i) + sgn b * (OT a (dq b i) * OT c (dp b i))))) -/ exact sc fun _ _ => by rcases sgn_cases b with e | e <;> rw [e] <;> ring
  have z (a) (ha : a < nP) (c) (hc : c < nP) (h : bl b k ≤ dpos (b+8) a c) : lrow b k a c = 0 := by
    by_cases d : a = c ∧ 4 ≤ b
    --> d : a = c ∧ 4 ≤ b
    · have := sy a c; rw [sgn, if_neg (by omega)] at this; rw [d.1] at this ⊢; push_cast at this; /-> this : lrow b k c c = -1 * lrow b k c c  ⊢ lrow b k c c = 0 -/ linarith
    --> d : ¬(a = c ∧ 4 ≤ b)
    have e := (L.2.1 (b+8) (by omega) a (by rwa [dim8]) c (by rwa [dim8])).1
    --> e : dpos (b + 8) a c = dpos (b + 8) c a
    refine sum_eq_zero fun i hi => ?_
    --> i : ℕ;  hi : i ∈ range (gl 0 b k)
    --> ⊢ (if gv 0 b k i = 0 then 0 else gv 0 b k i * (hw b i * uu b i a c)) = 0
    rw [mem_range] at hi; have := f3 i hi
    --> hi : i < gl 0 b k;  this : il b i ≤ bl b k
    have u := fun a ha c hc => (F.2.1 b hb i (by omega) a ha).imp_right (· c hc)
    --> u : ∀ a < nP, ∀ c < nP, OT a (dp b i) = 0 ∨ OT c (dq b i) = 0 ∨ a = c ∧ 4 ≤ b ∨ dpos (b + 8) a c < il b i
    rcases u a ha c hc with u1 | u1 | u1 <;> rcases u c hc a ha with u2 | u2 | u2 <;> first | omega | simp [uu, u1, u2]
  have l1 := list_sum L (b := b) (by omega) (gv 0 b k) fun p q => pr orb p q y
  --> l1 : ∑ p ∈ range (dim b), ∑ q ∈ range (dim b), sg b p q * gv 0 b k (dpos b p q) * pr orb p q y = ∑ i ∈ range (dn b), gv 0 b k i * hw b i * (pr orb (dp b i) (dq b i) y + sgn b * pr orb (dq b i) (dp b i) y)
  have l2 := list_sum L (b := b+8) (by omega) (fun j => lrow b k (dp (b+8) j) (dq (b+8) j)) fun p q => pr chi p q y
  --> l2 : ∑ p ∈ range (dim (b + 8)), ∑ q ∈ range (dim (b + 8)), sg (b + 8) p q * lrow b k (dp (b + 8) (dpos (b + 8) p q)) (dq (b + 8) (dpos (b + 8) p q)) * pr chi p q y = ∑ i ∈ range (dn (b + 8)), lrow b k (dp (b + 8) i) (dq (b + 8) i) * hw (b + 8) i * (pr chi (dp (b + 8) i) (dq (b + 8) i) y + sgn (b + 8) * pr chi (dq (b + 8) i) (dp (b + 8) i) y)
  rw [dim, if_pos hb] at l1
  --> l1 : ∑ p ∈ range nO, ∑ q ∈ range nO, … = …
  rw [dim8] at l2
  --> l2 : ∑ p ∈ range nP, ∑ q ∈ range nP, … = …
  rw [Gem, sum_product]
  --> ⊢ ∑ x ∈ range nO, ∑ y_1 ∈ range nO, gem 0 b k (x, y_1).1 (x, y_1).2 * pr orb (x, y_1).1 (x, y_1).2 y = …
  refine l1.trans (Eq.trans ?_ (l2.trans (sc fun j hj => ?_)))
  --> ⊢ ∑ i ∈ range (dn b), gv 0 b k i * hw b i * (pr orb (dp b i) (dq b i) y + sgn b * pr orb (dq b i) (dp b i) y) = ∑ p ∈ range nP, ∑ q ∈ range nP, sg (b + 8) p q * lrow b k (dp (b + 8) (dpos (b + 8) p q)) (dq (b + 8) (dpos (b + 8) p q)) * pr chi p q y
  · trans ∑ a ∈ range nP, ∑ c ∈ range nP, lrow b k a c*pr chi a c y
    --> ⊢ … = ∑ a ∈ range nP, ∑ c ∈ range nP, lrow b k a c * pr chi a c y
    · rw [sum_cut f1 _ fun i _ h => by simp [gv, h.not_gt]]
      --> ⊢ ∑ i ∈ range (gl 0 b k), … = …
      simp only [lrow, skip0, sum_lin]; rw [sum_comm]; refine sc fun i _ => ?_
      --> i : ℕ;  x✝ : i < gl 0 b k
      --> ⊢ … = ∑ x ∈ range nP, gv 0 b k i * ∑ j ∈ range nP, hw b i * uu b i x j * pr chi x j y
      simp only [pr, orb, sum_mul_sum]; simp only [mul_sum, ← sum_add_distrib, uu, OT]
      --> ⊢ ∑ x ∈ range nP, ∑ i_1 ∈ range nP, gv 0 b k i * hw b i * (pv (60 + dp b i) x * chi x (y 0) * (pv (60 + dq b i) i_1 * chi i_1 (y 1)) + sgn b * (pv (60 + dq b i) x * chi x (y 0) * (pv (60 + dp b i) i_1 * chi i_1 (y 1)))) = ∑ x ∈ range nP, ∑ i_1 ∈ range nP, gv 0 b k i * (hw b i * (pv (60 + dp b i) x * pv (60 + dq b i) i_1 + sgn b * (pv (60 + dq b i) x * pv (60 + dp b i) i_1)) * (chi x (y 0) * chi i_1 (y 1)))
      exact sc fun _ _ => sc fun _ _ => by ring
    --> ⊢ ∑ a ∈ range nP, ∑ c ∈ range nP, lrow b k a c * pr chi a c y = …
    refine sc fun a ha => sc fun c hc => ?_
    --> a : ℕ;  ha : a < nP;  c : ℕ;  hc : c < nP
    --> ⊢ lrow b k a c * pr chi a c y = sg (b + 8) a c * lrow b k (dp (b + 8) (dpos (b + 8) a c)) (dq (b + 8) (dpos (b + 8) a c)) * pr chi a c y
    rw [sg_val L (by omega) (by rwa [dim8]) (by rwa [dim8]) _ (sy a c)]; split_ifs
    --> h✝ : dpos (b + 8) a c < dn (b + 8)  ⊢ lrow b k a c * pr chi a c y = lrow b k a c * pr chi a c y
    · rfl
    --> h✝ : ¬dpos (b + 8) a c < dn (b + 8)  ⊢ lrow b k a c * pr chi a c y = 0 * pr chi a c y
    · rw [z a ha c hc (by omega)]
  --> j : ℕ;  hj : j < dn (b + 8)
  --> ⊢ lrow b k (dp (b + 8) j) (dq (b + 8) j) * hw (b + 8) j * (pr chi (dp (b + 8) j) (dq (b + 8) j) y + sgn (b + 8) * pr chi (dq (b + 8) j) (dp (b + 8) j) y) = lraw b k j * ph b j y
  · rw [lraw, lfast_eq]; split_ifs
    --> h✝ : k < gk 0 b ∧ j < bl b k  ⊢ … = lrow b k (dp (b + 8) j) (dq (b + 8) j) * hw (b + 8) j * ph b j y
    · rfl
    --> h✝ : ¬(k < gk 0 b ∧ j < bl b k)  ⊢ … = 0 * ph b j y
    · have := L.1 (b+8) (by omega) j hj
      --> this : dq (b + 8) j ≤ dp (b + 8) j ∧ dp (b + 8) j < dim (b + 8) ∧ dpos (b + 8) (dp (b + 8) j) (dq (b + 8) j) = j ∧ ((b + 8) % 8 < 4 ∨ dq (b + 8) j < dp (b + 8) j)
      simp [z _ (lt8 L hb hj).1 _ (lt8 L hb hj).2 (by omega)]
variable (E : Eri.Facts)
include E
lemma cp_ph {b c i j} (hb : b < 8) (hc : c < 8) (hi : i < dn (b+8)) (hj : j < dn (c+8)) : cp (ph b i) (ph c j) = if b = c then csym (b+8) i j else 0 := by
  obtain ⟨p, q⟩ := lt8 L hb hi
  --> p : dp (b + 8) i < nP;  q : dq (b + 8) i < nP
  obtain ⟨r, s⟩ := lt8 L hc hj
  --> r : dp (c + 8) j < nP;  s : dq (c + 8) j < nP
  have ex {f g u v} (s t : ℝ) (_ : Rapid f) (_ : Rapid g) (_ : Rapid u) (_ : Rapid v) : cp (fun y => f y+s*g y) (fun y => u y+t*v y) = cp f u+(s*t)*cp g v+t*cp f v+s*cp g u := by
    have := tCw B
    --> this : Tempered Cw
    simp (disch := fun_prop) only [cp, ← integral_const_mul, ← integral_add]; congr; ext; /-> x✝ : Config 2  ⊢ Cw x✝ * ((f x✝ + s * g x✝) * (u x✝ + t * v x✝)) = Cw x✝ * (f x✝ * u x✝) + s * t * (Cw x✝ * (g x✝ * v x✝)) + t * (Cw x✝ * (f x✝ * v x✝)) + s * (Cw x✝ * (g x✝ * u x✝)) -/ ring
  unfold ph
  --> ⊢ (cp (fun y => pr chi (dp (b + 8) i) (dq (b + 8) i) y + sgn (b + 8) * pr chi (dq (b + 8) i) (dp (b + 8) i) y) fun y => pr chi (dp (c + 8) j) (dq (c + 8) j) y + sgn (c + 8) * pr chi (dq (c + 8) j) (dp (c + 8) j) y) = …
  rw [ex _ _ (r_chi B p q) (r_chi B q p) (r_chi B r s) (r_chi B s r), (cp_pr B E p q r s).1, (cp_pr B E p q r s).2, (cp_pr B E p q s r).1, (cp_pr B E p q s r).2]
  --> ⊢ eri (dp (b + 8) i) (dp (c + 8) j) (dq (b + 8) i) (dq (c + 8) j) + sgn (b + 8) * sgn (c + 8) * eri (dp (b + 8) i) (dp (c + 8) j) (dq (b + 8) i) (dq (c + 8) j) + sgn (c + 8) * eri (dp (b + 8) i) (dq (c + 8) j) (dq (b + 8) i) (dp (c + 8) j) + sgn (b + 8) * eri (dp (b + 8) i) (dq (c + 8) j) (dq (b + 8) i) (dp (c + 8) j) = …
  split_ifs with h
  --> h : b = c  ⊢ … = csym (b + 8) i j
  · subst h; unfold csym; /-> hc : b < 8;  hj : j < dn (b + 8);  r : dp (b + 8) j < nP;  s : dq (b + 8) j < nP  ⊢ (long) -/ rcases sgn_cases (b+8) with e | e <;> rw [e] <;> ring
  --> h : ¬b = c
  --> ⊢ eri (dp (b + 8) i) (dp (c + 8) j) (dq (b + 8) i) (dq (c + 8) j) + sgn (b + 8) * sgn (c + 8) * eri (dp (b + 8) i) (dp (c + 8) j) (dq (b + 8) i) (dq (c + 8) j) + sgn (c + 8) * eri (dp (b + 8) i) (dq (c + 8) j) (dq (b + 8) i) (dp (c + 8) j) + sgn (b + 8) * eri (dp (b + 8) i) (dq (c + 8) j) (dq (b + 8) i) (dp (c + 8) j) = 0
  by_cases k : b%4 = c%4
  --> k : b % 4 = c % 4
  · unfold sgn; /-> ⊢ … + ((if (b + 8) % 8 < 4 then 1 else -1) * if (c + 8) % 8 < 4 then 1 else -1) * … + (if (c + 8) % 8 < 4 then 1 else -1) * … + (if (b + 8) % 8 < 4 then 1 else -1) * … = 0 -/ split_ifs <;> first | omega | ring
  --> k : ¬b % 4 = c % 4
  have := F.2.2.1 b hb i hi; have := F.2.2.1 c hc j hj
  --> this✝ : (pl (dp (b + 8) i) 0 + pl (dq (b + 8) i) 0) % 2 = b % 2 ∧ (pl (dp (b + 8) i) 1 + pl (dq (b + 8) i) 1) % 2 = b / 2 % 2
  --> this : (pl (dp (c + 8) j) 0 + pl (dq (c + 8) j) 0) % 2 = c % 2 ∧ (pl (dp (c + 8) j) 1 + pl (dq (c + 8) j) 1) % 2 = c / 2 % 2
  have k : b%2 ≠ c%2 ∨ b/2%2 ≠ c/2%2 := by omega
  rw [eri_par E p r q s (by rcases k with k | k; left; omega; right; omega), eri_par E p s q r (by rcases k with k | k; left; omega; right; omega)]; /-> ⊢ 0 + sgn (b + 8) * sgn (c + 8) * 0 + sgn (c + 8) * 0 + sgn (b + 8) * 0 = 0 -/ simp
lemma cp_block {b c} (hb : b < 8) (hc : c < 8) (z : ℕ → ℕ → ℝ) : cp (fun y => ∑ k ∈ range (gk 0 b), z b k*Gem b k y) (fun y => ∑ k ∈ range (gk 0 c), z c k*Gem c k y) ≤ if b = c then ∑ k ∈ range (gk 0 b), z b k^2 else 0 := by
  have e {b} (hb : b < 8) (y) : ∑ k ∈ range (gk 0 b), z b k*Gem b k y = ∑ j ∈ range (dn (b+8)), (∑ k ∈ range (gk 0 b), z b k*lraw b k j)*ph b j y := by
    rw [sum_lin]; /-> ⊢ … = ∑ i ∈ range (gk 0 b), z b i * ∑ j ∈ range (dn (b + 8)), lraw b i j * ph b j y -/ exact sc fun k hk => by rw [Gem_eq L F hb hk]
  simp only [e hb, e hc]
  --> ⊢ (cp (fun y => ∑ j ∈ range (dn (b + 8)), (∑ k ∈ range (gk 0 b), z b k * lraw b k j) * ph b j y) fun y => ∑ j ∈ range (dn (c + 8)), (∑ k ∈ range (gk 0 c), z c k * lraw c k j) * ph c j y) ≤ …
  rw [cp_ll B _ _ (r_ph B L hb) (r_ph B L hc)]
  --> ⊢ ∑ i ∈ range (dn (b + 8)), ∑ j ∈ range (dn (c + 8)), (∑ k ∈ range (gk 0 b), z b k * lraw b k i) * cp (ph b i) (ph c j) * ∑ k ∈ range (gk 0 c), z c k * lraw c k j ≤ …
  split_ifs with h
  swap
  --> h : ¬b = c
  --> ⊢ ∑ i ∈ range (dn (b + 8)), ∑ j ∈ range (dn (c + 8)), (∑ k ∈ range (gk 0 b), z b k * lraw b k i) * cp (ph b i) (ph c j) * ∑ k ∈ range (gk 0 c), z c k * lraw c k j ≤ 0
  · exact (sum_eq_zero fun i hi => sum_eq_zero fun j hj => by simp [cp_ph B L F E hb hc (mem_range.1 hi) (mem_range.1 hj), h]).le
  --> h : b = c  ⊢ … ≤ ∑ k ∈ range (gk 0 b), z b k ^ 2
  subst h
  --> hc : b < 8
  --> ⊢ ∑ i ∈ range (dn (b + 8)), ∑ j ∈ range (dn (b + 8)), … * cp (ph b i) (ph b j) * ∑ k ∈ range (gk 0 b), z b k * lraw b k j ≤ ∑ k ∈ range (gk 0 b), z b k ^ 2
  rw [tri2 _ fun _ _ => by rw [cp_comm]; /-> ⊢ (∑ k ∈ range (gk 0 b), z b k * lraw b k x✝¹) * cp (ph b x✝) (ph b x✝¹) * ∑ k ∈ range (gk 0 b), z b k * lraw b k x✝ = (∑ k ∈ range (gk 0 b), z b k * lraw b k x✝) * cp (ph b x✝) (ph b x✝¹) * ∑ k ∈ range (gk 0 b), z b k * lraw b k x✝¹ -/ ring]
  --> ⊢ ∑ j ∈ range (dn (b + 8)), ∑ d ∈ range (dn (b + 8) - j), (if d = 0 then 1 else 2) * ((∑ k ∈ range (gk 0 b), z b k * lraw b k (j + d)) * cp (ph b (j + d)) (ph b j) * …) ≤ ∑ k ∈ range (gk 0 b), z b k ^ 2
  have cl (j l) (hl : l < gk 0 b) : clget b j l = ∑ d ∈ range (dn (b+8)-j), lraw b l (j+d)*craw (b+8) j d := by
    have := (F.1 b hb l hl).2.1
    --> this : bl b l ≤ dn (b + 8)
    have : clget b j l = clraw b j l := by
      unfold clget clA clB; split_ifs with h k
      --> h : bl b l ≤ j  ⊢ 0 = clraw b j l
      · simp [clraw_eq, Nat.sub_eq_zero_of_le h]
      --> h : ¬bl b l ≤ j;  k : b = 0 ∧ nS ≤ j  ⊢ clraw 0 j l = clraw b j l
      · rw [k.1]
      --> h : ¬bl b l ≤ j;  k : ¬(b = 0 ∧ nS ≤ j)  ⊢ clraw b j l = clraw b j l
      · rfl
    rw [this, clraw_eq, sum_cut (n := dn (b+8)-j) (m := bl b l-j) (by omega) _ fun d _ _ => by rw [lraw, if_neg (by omega)]; /-> d : ℕ;  x✝¹ : d < dn (b + 8) - j;  x✝ : bl b l - j ≤ d  ⊢ 0 * craw (b + 8) j d = 0 -/ simp]
    --> ⊢ ∑ d ∈ range (bl b l - j), ctri b j d * lget b l (j + d) = ∑ i ∈ range (bl b l - j), lraw b l (j + i) * craw (b + 8) j i
    exact sc fun d _ => by rw [lget_eq, ctri_eq (by omega), mul_comm]
  refine le_trans (le_of_eq ?_) ((quad_le (F.2.2.2.1 b hb) (z b)).trans_eq (sc fun k hk => by simp [hk, sq]))
  --> ⊢ … = quad (gk 0 b) (fun i j => ∑ j_1 ∈ range (bl b i), lget b i j_1 * clget b j_1 j) (z b)
  trans ∑ j ∈ range (dn (b+8)), (∑ k ∈ range (gk 0 b), z b k*lraw b k j)*∑ l ∈ range (gk 0 b), z b l*clget b j l
  --> ⊢ … = ∑ j ∈ range (dn (b + 8)), (∑ k ∈ range (gk 0 b), z b k * lraw b k j) * ∑ l ∈ range (gk 0 b), z b l * clget b j l
  · refine sc fun j hj => ?_
    --> j : ℕ;  hj : j < dn (b + 8)
    --> ⊢ ∑ d ∈ range (dn (b + 8) - j), (if d = 0 then 1 else 2) * ((∑ k ∈ range (gk 0 b), z b k * lraw b k (j + d)) * cp (ph b (j + d)) (ph b j) * ∑ k ∈ range (gk 0 b), z b k * lraw b k j) = (∑ k ∈ range (gk 0 b), z b k * lraw b k j) * ∑ l ∈ range (gk 0 b), z b l * clget b j l
    rw [sc (f := fun l => z b l*clget b j l) fun l hl => by rw [cl j l hl], ← sum_lin, mul_sum]
    --> ⊢ … = ∑ i ∈ range (dn (b + 8) - j), … * ((∑ i_1 ∈ range (gk 0 b), z b i_1 * lraw b i_1 (j + i)) * craw (b + 8) j i)
    refine sc fun d hd => ?_
    --> d : ℕ;  hd : d < dn (b + 8) - j
    --> ⊢ … = … * ((∑ i ∈ range (gk 0 b), z b i * lraw b i (j + d)) * craw (b + 8) j d)
    rw [cp_ph B L F E hb hb (by omega) hj, if_pos rfl, craw]; push_cast; /-> ⊢ (if d = 0 then 1 else 2) * (… * csym (b + 8) (j + d) j * …) = … * ((∑ k ∈ range (gk 0 b), z b k * lraw b k (j + d)) * ((if d = 0 then 1 else 2) * csym (b + 8) (j + d) j)) -/ ring
  --> ⊢ ∑ j ∈ range (dn (b + 8)), (∑ k ∈ range (gk 0 b), z b k * lraw b k j) * ∑ l ∈ range (gk 0 b), z b l * clget b j l = …
  rw [sum_lin]; refine sc fun k hk => ?_
  --> k : ℕ;  hk : k < gk 0 b
  --> ⊢ z b k * ∑ j ∈ range (dn (b + 8)), lraw b k j * … = ∑ j ∈ range (gk 0 b), z b k * … k j * z b j
  rw [sum_cut (F.1 b hb k hk).2.1 _ fun j _ h => by simp [lraw, h.not_gt]]
  --> ⊢ z b k * ∑ i ∈ range (bl b k), lraw b k i * ∑ l ∈ range (gk 0 b), z b l * clget b i l = …
  simp only [mul_sum, sum_mul, lget_eq]; rw [sum_comm]; /-> ⊢ ∑ y ∈ range (gk 0 b), ∑ x ∈ range (bl b k), z b k * (lraw b k x * (z b y * clget b x y)) = ∑ x ∈ range (gk 0 b), ∑ i ∈ range (bl b k), z b k * (lraw b k i * clget b i x) * z b x -/ exact sc fun _ _ => sc fun _ _ => by ring
lemma baz_le {w u : Config 2 → ℝ} (hw : Weight w) (h : ∀ᵐ y, 0 < Cw y ∧ 1 ≤ Cw y*w y) (hu : Test u) :
    ∑ b ∈ range 8, ∑ k ∈ range (gk 0 b), (∫ y, Gem b k y*u y)^2 ≤ ∫ y, w y*u y^2 := by
  let z (b k) := ∫ y, Gem b k y*u y
  let g (b y) := ∑ k ∈ range (gk 0 b), z b k*Gem b k y
  have rg (b) : Rapid (g b) := rlin _ _ fun _ _ => r_Gem B _ _
  let G (y) := ∑ b ∈ range 8, 1*g b y
  have rG : Rapid G := rlin _ _ fun _ _ => rg _
  have a : cp G G ≤ ∑ b ∈ range 8, ∑ k ∈ range (gk 0 b), z b k^2 := by
    rw [cp_ll B _ _ (fun _ _ => rg _) fun _ _ => rg _]; simp only [one_mul, mul_one]
    --> ⊢ ∑ x ∈ range 8, ∑ x_1 ∈ range 8, cp (g x) (g x_1) ≤ ∑ b ∈ range 8, ∑ k ∈ range (gk 0 b), z b k ^ 2
    exact sum_le_sum fun b hb => (sum_le_sum fun c hc => cp_block B L F E (mem_range.1 hb) (mem_range.1 hc) z).trans (by rw [sum_ite_eq, if_pos hb])
  have i {f} (_ : Rapid f) : Integrable fun y => f y*u y := by fun_prop
  have c : ∫ y, G y*u y = ∑ b ∈ range 8, ∑ k ∈ range (gk 0 b), z b k^2 := by
    rw [int_lin _ _ _ _ fun _ _ => i (rg _)]; refine sc fun b _ => ?_
    --> b : ℕ;  x✝ : b < 8  ⊢ 1 * ∫ (x : Config 2), g b x * u x = ∑ k ∈ range (gk 0 b), z b k ^ 2
    rw [one_mul, int_lin _ _ _ _ fun _ _ => i (r_Gem B _ _)]; /-> ⊢ ∑ i ∈ range (gk 0 b), z b i * ∫ (x : Config 2), Gem b i x * u x = ∑ k ∈ range (gk 0 b), z b k ^ 2 -/ simp only [sq, z]
  clear_value G
  have := tCw B
  --> this : Tempered Cw
  have d : ∫ y, 2*(G y*u y) ≤ ∫ y, Cw y*(G y*G y) + w y*u y^2 := integral_mono_ae (by fun_prop) (by fun_prop) (h.mono fun y ⟨p, q⟩ =>
    le_of_mul_le_mul_left (by nlinarith [sq_nonneg (Cw y*G y-u y), mul_le_mul_of_nonneg_right q (sq_nonneg (u y))]) p)
  rw [integral_add (by fun_prop) (by fun_prop), integral_const_mul, ← cp] at d
  --> d : 2 * ∫ (a : Config 2), G a * u a ≤ cp G G + ∫ (a : Config 2), w a * u a ^ 2
  simp only [z] at a c; /-> a : cp G G ≤ ∑ x ∈ range 8, ∑ x_1 ∈ range (gk 0 x), (∫ (y : Config 2), Gem x x_1 y * u y) ^ 2;  c : ∫ (y : Config 2), G y * u y = ∑ x ∈ range 8, ∑ x_1 ∈ range (gk 0 x), (∫ (y : Config 2), Gem x x_1 y * u y) ^ 2 -/ linarith
end HB
end
end

-- Module Rdm
section
noncomputable section
namespace HB
open QM Finset Numerics SpinOrbitals
lemma pk_inner {X : Type} (v : X → Fock) : PosKernel fun x y => inner ℝ (v x) (v y) := …  -- left out, as it's much like another proof
lemma pk_congr {X : Type} {K L : X → X → ℝ} (h : PosKernel K) (e : ∀ x y, K x y = L x y) : PosKernel L := funext₂ e ▸ h
def d₀ (p q : ℕ) : ℝ := if p = q then 1 else 0
structure RD (γ : ℕ → ℕ → ℝ) (Γ : ℕ → ℕ → ℕ → ℕ → ℝ) : Prop where
  sw : ∀ p q r s, Γ p q r s = Γ q p s r
  g : PosKernel γ
  D : PosKernel fun x y : ℕ×ℕ => Γ x.1 x.2 y.1 y.2
  Q : PosKernel fun x y : ℕ×ℕ => 4*(d₀ x.1 y.1*d₀ x.2 y.2) - 2*(d₀ x.1 y.2*d₀ x.2 y.1) - 2*(d₀ x.1 y.1*γ x.2 y.2) - 2*(d₀ x.2 y.2*γ x.1 y.1) + d₀ x.1 y.2*γ x.2 y.1 + d₀ x.2 y.1*γ x.1 y.2 + Γ x.1 x.2 y.1 y.2
  G1 : PosKernel fun x y : ℕ×ℕ => d₀ x.2 y.2*γ x.1 y.1 + Γ x.1 y.2 x.2 y.1
  G3 : PosKernel fun x y : ℕ×ℕ => 3*(d₀ x.2 y.2*γ x.1 y.1) - 2*Γ x.1 y.2 y.1 x.2 - Γ x.1 y.2 x.2 y.1
  P : ∀ n c, psd n fun p q => 5*γ p q - ∑ r ∈ range c, Γ p r q r
  H : ∀ n c, n ≤ c → psd n fun p q => 2*d₀ p q*(6 - ∑ r ∈ range c, γ r r) - (5*γ p q - ∑ r ∈ range c, Γ p r q r)
  tr : ∀ c, ∑ r ∈ range c, γ r r ≤ 6
def so (p : ℕ) (s : Fin 2) : ℕ := 2*p+s
@[simp] lemma so_mod (p s) : so p s % 2 = s := by unfold so; omega
@[simp] lemma so_div (p s) : so p s / 2 = p := by unfold so; omega
lemma so_d (p q s t) : δ (so p s) (so q t) = if s = t then d₀ p q else 0 := by
  unfold δ so d₀; split_ifs <;> first | rfl | omega
variable (m : SpinOrbitals (· % 2) (spinCount 6 3))
def g1 (p q : ℕ) := ∑ s, m.γ (so p s) (so q s)
def g2 (p q r s : ℕ) := ∑ a, ∑ b, m.Γ (so p a) (so q b) (so r a) (so s b)
lemma outs (c n) (s : Fin 2) (v : ℕ → Fock) : psd n fun i j => inner ℝ (v i) (m.total s (v j)) - ∑ r ∈ range c, inner ℝ (m.a (so r s) (v i)) (m.a (so r s) (v j)) := by
  have := m.psd_outside (s := s) (I := (range c).image (so · s)) (by simp) n v
  --> this : psd n fun i j => inner ℝ (v i) ((m.total ↑s) (v j)) - ∑ r ∈ image (fun x => so x s) (range c), inner ℝ ((m.a r) (v i)) ((m.a r) (v j))
  refine psd_congr this fun _ _ _ _ => ?_
  --> x✝² : x✝³ < n;  x✝ : x✝¹ < n
  --> ⊢ inner ℝ (v x✝³) ((m.total ↑s) (v x✝¹)) - ∑ r ∈ image (fun x => so x s) (range c), inner ℝ ((m.a r) (v x✝³)) ((m.a r) (v x✝¹)) = inner ℝ (v x✝³) ((m.total ↑s) (v x✝¹)) - ∑ r ∈ range c, inner ℝ ((m.a (so r s)) (v x✝³)) ((m.a (so r s)) (v x✝¹))
  rw [sum_image fun a _ b _ h => by simp only [so] at h; /-> x✝⁴ : x✝⁵ < n;  a : ℕ;  x✝¹ : a ∈ ↑(range c);  b : ℕ;  x✝ : b ∈ ↑(range c);  h : 2 * a + ↑s = 2 * b + ↑s  ⊢ a = b -/ omega]
lemma dcomm (p q) : d₀ p q = d₀ q p := by simp [d₀, eq_comm]
lemma rd : RD (g1 m) (g2 m) where
  sw p q r s := by
    --> ⊢ g2 m p q r s = g2 m q p s r
    rw [g2, sum_comm]; refine sum_congr rfl fun a _ => sum_congr rfl fun b _ => ?_
    --> a : Fin 2;  x✝¹ : a ∈ univ;  b : Fin 2;  x✝ : b ∈ univ
    --> ⊢ m.Γ (so p b) (so q a) (so r b) (so s a) = m.Γ (so q a) (so p b) (so s a) (so r b)
    rw [m.Γ_swap_left, m.Γ_swap_right, neg_neg]
  g := PosKernel.sum fun s _ => pk_inner fun p => m.a (so p s) m.Ψ
  D := PosKernel.sum fun a _ => PosKernel.sum fun b _ => pk_inner fun x : ℕ×ℕ => m.a (so x.2 b) (m.a (so x.1 a) m.Ψ)
  Q := pk_congr (PosKernel.sum (s := univ) fun a _ => PosKernel.sum (s := univ) fun b _ => pk_inner fun x : ℕ×ℕ => m.c (so x.1 a) (m.c (so x.2 b) m.Ψ)) fun x y => by
    --> ⊢ ∑ a, ∑ a_1, inner ℝ ((m.c (so x.1 a)) ((m.c (so x.2 a_1)) m.Ψ)) ((m.c (so y.1 a)) ((m.c (so y.2 a_1)) m.Ψ)) = 4 * (d₀ x.1 y.1 * d₀ x.2 y.2) - 2 * (d₀ x.1 y.2 * d₀ x.2 y.1) - 2 * (d₀ x.1 y.1 * g1 m x.2 y.2) - 2 * (d₀ x.2 y.2 * g1 m x.1 y.1) + d₀ x.1 y.2 * g1 m x.2 y.1 + d₀ x.2 y.1 * g1 m x.1 y.2 + g2 m x.1 x.2 y.1 y.2
    simp only [m.Q]; simp [so_d, g1, g2, m.γ_comm (so y.1 _), m.γ_comm (so y.2 _), m.Γ_comm (so y.1 _)]; ring
  G1 := pk_congr (pk_inner fun x : ℕ×ℕ => ∑ a, m.c (so x.2 a) (m.a (so x.1 a) m.Ψ)) fun x y => by
    --> ⊢ inner ℝ (∑ a, (m.c (so x.2 a)) ((m.a (so x.1 a)) m.Ψ)) (∑ a, (m.c (so y.2 a)) ((m.a (so y.1 a)) m.Ψ)) = d₀ x.2 y.2 * g1 m x.1 y.1 + g2 m x.1 y.2 x.2 y.1
    simp only [sum_inner, inner_sum, m.G]; simp [so_d, g1, g2, m.Γ_swap_right _ _ (so y.1 _)]; ring
  G3 := by
    --> ⊢ PosKernel fun x y => 3 * (d₀ x.2 y.2 * g1 m x.1 y.1) - 2 * g2 m x.1 y.2 y.1 x.2 - g2 m x.1 y.2 x.2 y.1
    let v (a b) (x : ℕ×ℕ) := m.c (so x.2 a) (m.a (so x.1 b) m.Ψ)
    have h := (pk_inner (v 0 1)).add (pk_inner (v 1 0))
    --> h : PosKernel fun x y => inner ℝ (v 0 1 x) (v 0 1 y) + inner ℝ (v 1 0 x) (v 1 0 y)
    refine pk_congr ((h.add h).add (pk_inner fun x => v 0 0 x - v 1 1 x)) fun x y => ?_
    --> x y : ℕ × ℕ
    --> ⊢ inner ℝ (v 0 1 x) (v 0 1 y) + inner ℝ (v 1 0 x) (v 1 0 y) + (inner ℝ (v 0 1 x) (v 0 1 y) + inner ℝ (v 1 0 x) (v 1 0 y)) + inner ℝ (v 0 0 x - v 1 1 x) (v 0 0 y - v 1 1 y) = …
    simp only [v, inner_sub_left, inner_sub_right, m.G]; simp [so_d, g1, g2, m.Γ_swap_right _ _ (so y.1 _)]; ring
  P n c := by
    --> ⊢ psd n fun p q => 5 * g1 m p q - ∑ r ∈ range c, g2 m p r q r
    refine psd_congr (psd_sum (s := univ) fun a _ => psd_sum (s := univ) fun b _ => outs m c n b fun p => m.a (so p a) m.Ψ) fun p _ q _ => ?_
    --> p : ℕ;  x✝¹ : p < n;  q : ℕ;  x✝ : q < n
    --> ⊢ ∑ a, ∑ a_1, (inner ℝ ((m.a (so p a)) m.Ψ) ((m.total ↑a_1) ((m.a (so q a)) m.Ψ)) - ∑ r ∈ range c, inner ℝ ((m.a (so r a_1)) ((m.a (so p a)) m.Ψ)) ((m.a (so r a_1)) ((m.a (so q a)) m.Ψ))) = …
    simp only [m.total_a, m.total_Ψ, map_smul, inner_sub_right, real_inner_smul_right]
    --> ⊢ ∑ x, ∑ x_1, (↑(spinCount 6 3 ↑x_1) * inner ℝ ((m.a (so p x)) m.Ψ) ((m.a (so q x)) m.Ψ) - δ (so q x % 2) ↑x_1 * inner ℝ ((m.a (so p x)) m.Ψ) ((m.a (so q x)) m.Ψ) - ∑ r ∈ range c, inner ℝ ((m.a (so r x_1)) ((m.a (so p x)) m.Ψ)) ((m.a (so r x_1)) ((m.a (so q x)) m.Ψ))) = …
    simp [g1, g2, SpinOrbitals.γ, SpinOrbitals.Γ, δ, spinCount, sum_add_distrib]; ring
  H n c h := by
    --> ⊢ psd n fun p q => 2 * d₀ p q * (6 - ∑ r ∈ range c, g1 m r r) - (5 * g1 m p q - ∑ r ∈ range c, g2 m p r q r)
    have k (p q r) : inner ℝ (m.a r (m.c p m.Ψ)) (m.a r (m.c q m.Ψ)) = δ r p*δ r q - δ r p*m.γ q r - δ r q*m.γ p r + δ p q*m.γ r r + -m.Γ p r q r := by
      simp only [m.ac, inner_sub_left, inner_sub_right, real_inner_smul_left, real_inner_smul_right, m.normal, m.G]
      --> ⊢ δ r q * (δ r p * 1) - δ r q * inner ℝ ((m.c p) ((m.a r) m.Ψ)) m.Ψ - (δ r p * inner ℝ m.Ψ ((m.c q) ((m.a r) m.Ψ)) - (δ p q * m.γ r r - m.Γ r q r p)) = …
      rw [real_inner_comm (m.c q _), m.adjoint, m.adjoint, m.Γ_swap_left, m.Γ_swap_right, m.Γ_comm q, m.γ_comm q, m.γ_comm p]; simp only [SpinOrbitals.γ]; /-> ⊢ δ r q * (δ r p * 1) - δ r q * inner ℝ ((m.a r) m.Ψ) ((m.a p) m.Ψ) - (δ r p * inner ℝ ((m.a r) m.Ψ) ((m.a q) m.Ψ) - (δ p q * inner ℝ ((m.a r) m.Ψ) ((m.a r) m.Ψ) - - -m.Γ p r q r)) = δ r p * δ r q - δ r p * inner ℝ ((m.a r) m.Ψ) ((m.a q) m.Ψ) - δ r q * inner ℝ ((m.a r) m.Ψ) ((m.a p) m.Ψ) + δ p q * inner ℝ ((m.a r) m.Ψ) ((m.a r) m.Ψ) + -m.Γ p r q r -/ ring
    refine psd_congr (psd_sum (s := univ) fun a _ => psd_sum (s := univ) fun b _ => outs m c n b fun p => m.c (so p a) m.Ψ) fun p hp q hq => ?_
    --> p : ℕ;  hp : p < n;  q : ℕ;  hq : q < n
    --> ⊢ ∑ a, ∑ a_1, (inner ℝ ((m.c (so p a)) m.Ψ) ((m.total ↑a_1) ((m.c (so q a)) m.Ψ)) - ∑ r ∈ range c, inner ℝ ((m.a (so r a_1)) ((m.c (so p a)) m.Ψ)) ((m.a (so r a_1)) ((m.c (so q a)) m.Ψ))) = …
    simp only [k, m.total_c, m.total_Ψ, map_smul, inner_add_right, real_inner_smul_right, m.inner_c, m.normal, ← SpinOrbitals.γ.eq_1, so_d]
    have hp := hp.trans_le h; have hq := hq.trans_le h
    --> hp : p < c;  hq : q < c  ⊢ (long)
    by_cases e : p = q
    --> e : p = q  ⊢ (long)
    · simp [g1, g2, δ, d₀, spinCount, sum_add_distrib, hq, e]; ring
    --> e : ¬p = q  ⊢ (long)
    · simp [g1, g2, δ, d₀, spinCount, sum_add_distrib, hp, hq, e, Ne.symm e, m.γ_comm (so q _) (so p _)]; ring
  tr c := by
    --> ⊢ ∑ r ∈ range c, g1 m r r ≤ 6
    have a := outs m c 1 0 (fun _ => m.Ψ) (fun _ => 1)
    --> a : 0 ≤ ∑ i ∈ range 1, ∑ j ∈ range 1, 1 * (fun i j => inner ℝ m.Ψ ((m.total ↑0) m.Ψ) - ∑ r ∈ range c, inner ℝ ((m.a (so r 0)) m.Ψ) ((m.a (so r 0)) m.Ψ)) i j * 1
    have b := outs m c 1 1 (fun _ => m.Ψ) (fun _ => 1)
    --> b : 0 ≤ ∑ i ∈ range 1, ∑ j ∈ range 1, 1 * (fun i j => inner ℝ m.Ψ ((m.total ↑1) m.Ψ) - ∑ r ∈ range c, inner ℝ ((m.a (so r 1)) m.Ψ) ((m.a (so r 1)) m.Ψ)) i j * 1
    simp only [m.total_Ψ, real_inner_smul_right, m.normal, ← SpinOrbitals.γ.eq_1] at a b
    --> a : 0 ≤ ∑ x ∈ range 1, ∑ x ∈ range 1, 1 * (↑(spinCount 6 3 ↑0) * 1 - ∑ x ∈ range c, m.γ (so x 0) (so x 0)) * 1
    --> b : 0 ≤ ∑ x ∈ range 1, ∑ x ∈ range 1, 1 * (↑(spinCount 6 3 ↑1) * 1 - ∑ x ∈ range c, m.γ (so x 1) (so x 1)) * 1
    simp [spinCount, g1, sum_add_distrib] at a b ⊢; /-> a : ∑ x ∈ range c, m.γ (so x 0) (so x 0) ≤ 3;  b : ∑ x ∈ range c, m.γ (so x 1) (so x 1) ≤ 3  ⊢ ∑ x ∈ range c, m.γ (so x 0) (so x 0) + ∑ x ∈ range c, m.γ (so x 1) (so x 1) ≤ 6 -/ linarith
lemma exists_rd {ψ : Config 6 → ℝ} {n} {f : ℕ → Space → ℝ} (hP : Pauli 3 ψ) (hψ : Rapid ψ) (h1 : ∫ x, ψ x^2 = 1) (hf : ∀ p, Rapid (f p))
    (h : psd n fun p q => (if p = q then 1 else 0) - ∫ x, f p x * f q x) : ∃ γ Γ, RD γ Γ ∧
    (∀ p < n, ∀ q < n, γ p q = ∑ a ∈ range 2, spinRdm₁ 3 ψ a (f p) (f q)) ∧
    ∀ p < n, ∀ q < n, ∀ r < n, ∀ s < n, Γ p q r s = ∑ a ∈ range 2, ∑ b ∈ range 2, spinRdm₂ 3 ψ a b (f p) (f q) (f r) (f s) := by
  obtain ⟨m, a, b⟩ := exists_spinOrbitals (n := 2*n) (· % 2) (f := fun p => f (p/2)) (by omega) hP hψ h1 (fun _ _ => hf _)
    (psd_congr (psd_of_blocks (m := 2) (size := fun _ => n) (fun _ _ => h) (· % 2) (· / 2) (by omega)) fun i _ j _ => by
      --> i : ℕ;  x✝¹ : i < 2 * n;  j : ℕ;  x✝ : j < 2 * n
      --> ⊢ (if i % 2 = j % 2 then (if i / 2 = j / 2 then 1 else 0) - ∫ (x : Space), f (i / 2) x * f (j / 2) x else 0) = δ i j - δ (i % 2) (j % 2) * ∫ (y : Space), f (i / 2) y * f (j / 2) y
      unfold δ; /-> ⊢ … = (if i = j then 1 else 0) - (if i % 2 = j % 2 then 1 else 0) * … -/ split_ifs <;> first | omega | simp)
  --> m : SpinOrbitals (fun x => x % 2) (spinCount 6 3)
  --> a : ∀ p < 2 * n, ∀ q < 2 * n, p % 2 = q % 2 → m.γ p q = spinRdm₁ 3 ψ (p % 2) (f (p / 2)) (f (q / 2))
  --> b : ∀ p < 2 * n, ∀ q < 2 * n, ∀ r < 2 * n, ∀ s < 2 * n, p % 2 = r % 2 → q % 2 = s % 2 → m.Γ p q r s = spinRdm₂ 3 ψ (p % 2) (q % 2) (f (p / 2)) (f (q / 2)) (f (r / 2)) (f (s / 2))
  have l {p} (h : p < n) (s) : so p s < 2*n := by unfold so; /-> ⊢ 2 * p + ↑s < 2 * n -/ omega
  refine ⟨_, _, rd m, fun p hp q hq => ?_, fun p hp q hq r hr s hs => ?_⟩
  --> p : ℕ;  hp : p < n;  q : ℕ;  hq : q < n  ⊢ g1 m p q = ∑ a ∈ range 2, spinRdm₁ 3 ψ a (f p) (f q)
  · rw [Finset.sum_range]; /-> ⊢ g1 m p q = ∑ i, spinRdm₁ 3 ψ (↑i) (f p) (f q) -/ exact sum_congr rfl fun s _ => by simpa using a _ (l hp s) _ (l hq s) (by simp)
  --> p : ℕ;  hp : p < n;  q : ℕ;  hq : q < n;  r : ℕ;  hr : r < n;  s : ℕ;  hs : s < n
  --> ⊢ g2 m p q r s = ∑ a ∈ range 2, ∑ b ∈ range 2, spinRdm₂ 3 ψ a b (f p) (f q) (f r) (f s)
  · simp only [Finset.sum_range]; /-> ⊢ g2 m p q r s = ∑ i, ∑ i_1, spinRdm₂ 3 ψ (↑i) (↑i_1) (f p) (f q) (f r) (f s) -/ exact sum_congr rfl fun u _ => sum_congr rfl fun v _ => by simpa using b _ (l hp u) _ (l hq v) _ (l hr u) _ (l hs v) (by simp) (by simp)
end HB
end
end

-- Module Cert
def Cert.Facts : Prop :=
  (((0 : ℝ) ≤ (Numerics.«par» (3 : ℕ))) ∧ (∀ «f» : ℕ, «f» < (2 : ℕ) → (((Numerics.«ynf» «f») ≤ (Numerics.«ycut» «f»)) ∧ ((Numerics.«ycut» «f») ≤ Numerics.«nO»)))) ∧
  (∀ «p» : ℕ, «p» < Numerics.«nO» → (∀ «q» : ℕ, «q» < Numerics.«nO» → ((((4 : ℕ) ≤ (Numerics.«zcl» «p» «q»)) … (the rest restates the numerics in Lean)
section
noncomputable section
namespace HB
open QM Finset Numerics
def S2 (f : ℕ → ℕ → ℝ) := ∑ p ∈ range nO, ∑ q ∈ range nO, f p q
def S4 (f : ℕ → ℕ → ℕ → ℕ → ℝ) := S2 fun p q => S2 (f p q)
section
variable (f g : ℕ → ℕ → ℕ → ℕ → ℝ)
lemma S2c {f g} (h : ∀ p < nO, ∀ q < nO, f p q = g p q) : S2 f = S2 g := sc fun p hp => sc (h p hp)
lemma S4c {f g} (h : ∀ p < nO, ∀ q < nO, ∀ r < nO, ∀ s < nO, f p q r s = g p q r s) : S4 f = S4 g := S2c fun p hp q hq => S2c (h p hp q hq)
lemma S4e {f g} (h : ∀ p q r s, f p q r s = g p q r s) : S4 f = S4 g := S4c fun _ _ _ _ _ _ _ _ => h _ _ _ _
lemma s12 : S4 f = S4 fun p q r s => f q p r s := by unfold S4 S2; /-> ⊢ ∑ p ∈ range nO, ∑ q ∈ range nO, (fun p q => ∑ p_1 ∈ range nO, ∑ q_1 ∈ range nO, f p q p_1 q_1) p q = ∑ p ∈ range nO, ∑ q ∈ range nO, (fun p q => ∑ p_1 ∈ range nO, ∑ q_1 ∈ range nO, (fun p q r s => f q p r s) p q p_1 q_1) p q -/ exact sum_comm
lemma s23 : S4 f = S4 fun p q r s => f p r q s := sc fun _ _ => sum_comm
lemma s34 : S4 f = S4 fun p q r s => f p q s r := S2c fun _ _ _ _ => sum_comm
lemma S4_add : S4 (fun p q r s => f p q r s+g p q r s) = S4 f+S4 g := by simp only [S4, S2, sum_add_distrib]
lemma S4_sub : S4 (fun p q r s => f p q r s-g p q r s) = S4 f-S4 g := by simp only [S4, S2, sum_sub_distrib]
lemma S4_mul (c : ℝ) : S4 (fun p q r s => c*f p q r s) = c*S4 f := by simp only [S4, S2, mul_sum]
lemma S2_sum (n) (f : ℕ → ℕ → ℕ → ℝ) : S2 (fun p q => ∑ i ∈ range n, f i p q) = ∑ i ∈ range n, S2 (f i) := (sc fun _ _ => sum_comm).trans sum_comm
lemma S4_sum (n) (f : ℕ → ℕ → ℕ → ℕ → ℕ → ℝ) : S4 (fun p q r s => ∑ i ∈ range n, f i p q r s) = ∑ i ∈ range n, S4 (f i) := by simp only [S4, S2_sum]
lemma S4_d : S4 (fun p q r s => f p q r s*d₀ q s) = S2 fun p r => ∑ q ∈ range nO, f p q r q := by
  rw [s23]; /-> ⊢ (S4 fun p q r s => f p r q s * d₀ r s) = S2 fun p r => ∑ q ∈ range nO, f p q r q -/ exact S2c fun _ _ _ _ => sc fun q h => by simp [d₀, h]
lemma S4_dg (γ : ℕ → ℕ → ℝ) : S4 (fun p q r s => f p q r s*(d₀ q s*γ p r)) = S2 fun p r => (∑ q ∈ range nO, f p q r q)*γ p r := by
  simp only [sum_mul]; rw [← S4_d fun p q r s => f p q r s*γ p r]; /-> ⊢ (S4 fun p q r s => f p q r s * (d₀ q s * γ p r)) = S4 fun p q r s => f p q r s * γ p r * d₀ q s -/ exact S4e fun _ _ _ _ => by ring
end
lemma pull {n A} (h : psd n A) {K : ℕ×ℕ → ℕ×ℕ → ℝ} (hK : PosKernel K) (e : ℕ → ℕ → ℕ) (w : ℕ → ℕ → ℝ) (he : ∀ p < nO, ∀ q < nO, w p q = 0 ∨ e p q < n) :
    0 ≤ S4 fun p q r s => w p q*w r s*A (e p q) (e r s)*K (p,q) (r,s) := by
  have P := psd_conj h (nO*nO) fun a i => if e (a/nO) (a%nO) = i then w (a/nO) (a%nO) else 0
  --> P : psd (nO * nO) fun a b => ∑ i ∈ range n, ∑ j ∈ range n, (if e (a / nO) (a % nO) = i then w (a / nO) (a % nO) else 0) * A i j * if e (b / nO) (b % nO) = j then w (b / nO) (b % nO) else 0
  have := psd_trace P (B := fun a b => K (a/nO,a%nO) (b/nO,b%nO)) (fun x => hK.sum_nonneg _ x _) fun _ _ _ _ => hK.symm _ _
  --> this : 0 ≤ ∑ i ∈ range (nO * nO), ∑ j ∈ range (nO * nO), (∑ i_1 ∈ range n, ∑ j_1 ∈ range n, (if e (i / nO) (i % nO) = i_1 then w (i / nO) (i % nO) else 0) * A i_1 j_1 * if e (j / nO) (j % nO) = j_1 then w (j / nO) (j % nO) else 0) * K (i / nO, i % nO) (j / nO, j % nO)
  refine this.trans_eq ?_
  --> ⊢ ∑ i ∈ range (nO * nO), ∑ j ∈ range (nO * nO), (∑ i_1 ∈ range n, ∑ j_1 ∈ range n, (if e (i / nO) (i % nO) = i_1 then w (i / nO) (i % nO) else 0) * A i_1 j_1 * if e (j / nO) (j % nO) = j_1 then w (j / nO) (j % nO) else 0) * K (i / nO, i % nO) (j / nO, j % nO) = …
  simp only [S4, S2]; rw [← sum_range_div_mod nO nO]; refine sc fun a ha => ?_
  --> a : ℕ;  ha : a < nO * nO
  --> ⊢ ∑ j ∈ range (nO * nO), (∑ i ∈ range n, ∑ j_1 ∈ range n, (if e (a / nO) (a % nO) = i then w (a / nO) (a % nO) else 0) * A i j_1 * …) * K (a / nO, a % nO) (j / nO, j % nO) = ∑ x ∈ range nO, ∑ x_1 ∈ range nO, w (a / nO) (a % nO) * w x x_1 * A (e (a / nO) (a % nO)) (e x x_1) * K (a / nO, a % nO) (x, x_1)
  rw [← sum_range_div_mod nO nO]; refine sc fun b hb => ?_
  --> b : ℕ;  hb : b < nO * nO
  --> ⊢ (∑ i ∈ range n, ∑ j ∈ range n, … * A i j * if e (b / nO) (b % nO) = j then w (b / nO) (b % nO) else 0) * K (a / nO, a % nO) (b / nO, b % nO) = w (a / nO) (a % nO) * w (b / nO) (b % nO) * A (e (a / nO) (a % nO)) (e (b / nO) (b % nO)) * K (a / nO, a % nO) (b / nO, b % nO)
  have k {a} (ha : a < nO*nO) := he _ (Nat.div_lt_of_lt_mul ha) (a%nO) (Nat.mod_lt _ (Nat.pos_of_mul_pos_left (by omega : 0 < nO*nO)))
  --> k : ∀ {a : ℕ}, a < nO * nO → w (a / nO) (a % nO) = 0 ∨ e (a / nO) (a % nO) < n
  congr 1
  --> ⊢ (∑ i ∈ range n, ∑ j ∈ range n, (if e (a / nO) (a % nO) = i then w (a / nO) (a % nO) else 0) * A i j * if e (b / nO) (b % nO) = j then w (b / nO) (b % nO) else 0) = w (a / nO) (a % nO) * w (b / nO) (b % nO) * A (e (a / nO) (a % nO)) (e (b / nO) (b % nO))
  rcases k ha with u | u
  --> u : w (a / nO) (a % nO) = 0
  · simp [u]
  --> u : e (a / nO) (a % nO) < n
  rcases k hb with v | v <;> simp [u, v]; /-> v : e (b / nO) (b % nO) < n  ⊢ w (a / nO) (a % nO) * … * w (b / nO) (b % nO) = w (a / nO) (a % nO) * w (b / nO) (b % nO) * A (e (a / nO) (a % nO)) (e (b / nO) (b % nO)) -/ ring
lemma GG_eq (t b p q r s) : sg b p q*sg b r s*GG t b (dpos b p q) (dpos b r s) = ∑ k ∈ range (gk t b), gem t b k p q*gem t b k r s := by
  rw [GG, ← sum_cut (min_le_left _ _) _ fun k _ _ => by unfold gv; split_ifs <;> first | omega | simp, mul_sum]
  --> ⊢ ∑ i ∈ range (gk t b), sg b p q * sg b r s * (gv t b i (dpos b p q) * gv t b i (dpos b r s)) = …
  exact sc fun _ _ => by unfold gem; /-> x✝ : x✝¹ < gk t b  ⊢ sg b p q * sg b r s * (gv t b x✝¹ (dpos b p q) * gv t b x✝¹ (dpos b r s)) = sg b p q * gv t b x✝¹ (dpos b p q) * (sg b r s * gv t b x✝¹ (dpos b r s)) -/ ring
def GT (Γ : ℕ → ℕ → ℕ → ℕ → ℝ) (t : ℕ) := ∑ b ∈ range 8, ∑ k ∈ range (gk t b), S4 fun p q r s => gem t b k p q*gem t b k r s*Γ p q r s
variable {γ : ℕ → ℕ → ℝ} {Γ : ℕ → ℕ → ℕ → ℕ → ℝ} (R : RD γ Γ)
include R
lemma Qone (g : ℕ → ℕ → ℝ) {σ : ℝ} (hσ : σ = 1 ∨ σ = -1) (h : ∀ p < nO, ∀ q < nO, g q p = σ*g p q) :
    0 ≤ S4 (fun p q r s => g p q*g r s*Γ p q r s) + S2 fun p r => (4-2*σ)*(∑ q ∈ range nO, g p q*g r q)*(d₀ p r-γ p r) := by
  have P := R.Q.sum_nonneg (range nO ×ˢ range nO) (fun x => g x.1 x.2) id
  --> P : 0 ≤ ∑ i ∈ range nO ×ˢ range nO, ∑ j ∈ range nO ×ˢ range nO, g i.1 i.2 * (4 * (d₀ (id i).1 (id j).1 * d₀ (id i).2 (id j).2) - 2 * (d₀ (id i).1 (id j).2 * d₀ (id i).2 (id j).1) - 2 * (d₀ (id i).1 (id j).1 * γ (id i).2 (id j).2) - 2 * (d₀ (id i).2 (id j).2 * γ (id i).1 (id j).1) + d₀ (id i).1 (id j).2 * γ (id i).2 (id j).1 + d₀ (id i).2 (id j).1 * γ (id i).1 (id j).2 + Γ (id i).1 (id i).2 (id j).1 (id j).2) * g j.1 j.2
  simp only [sum_product, id] at P
  --> P : 0 ≤ ∑ x ∈ range nO, ∑ x_1 ∈ range nO, ∑ x_2 ∈ range nO, ∑ x_3 ∈ range nO, g x x_1 * (4 * (d₀ x x_2 * d₀ x_1 x_3) - 2 * (d₀ x x_3 * d₀ x_1 x_2) - 2 * (d₀ x x_2 * γ x_1 x_3) - 2 * (d₀ x_1 x_3 * γ x x_2) + d₀ x x_3 * γ x_1 x_2 + d₀ x_1 x_2 * γ x x_3 + Γ x x_1 x_2 x_3) * g x_2 x_3
  let T (p q r s) := g p q*g r s*(d₀ q s*(d₀ p r-γ p r))
  have e : S4 T = S2 _ := S4_dg (fun p q r s => g p q*g r s) fun p r => d₀ p r-γ p r
  --> e : S4 T = S2 fun p r => (∑ q ∈ range nO, g p q * g r q) * (d₀ p r - γ p r)
  have P : 0 ≤ S4 fun p q r s => g p q*g r s*Γ p q r s + 2*T p q r s + 2*T q p s r - σ*T p q s r - σ*T q p r s :=
    P.trans_eq (S4c fun p hp q hq r hr s hs => by simp only [T, h p hp q hq, h r hr s hs]; rcases hσ with e | e <;> rw [e] <;> ring)
  clear_value T
  simp only [S4_add, S4_sub, S4_mul] at P
  --> P : 0 ≤ (((S4 fun p q r s => g p q * g r s * Γ p q r s) + 2 * S4 T + 2 * S4 fun p q r s => T q p s r) - σ * S4 fun p q r s => T p q s r) - σ * S4 fun p q => T q p
  rw [← s12 T, ← s34 T, ← s12 fun p q r s => T p q s r, ← s34 T] at P
  --> P : 0 ≤ (S4 fun p q r s => g p q * g r s * Γ p q r s) + 2 * S4 T + 2 * S4 T - σ * S4 T - σ * S4 T
  simp only [S2, mul_assoc (4-2*σ), ← mul_sum] at e ⊢
  --> e : S4 T = ∑ x ∈ range nO, ∑ x_1 ∈ range nO, (∑ q ∈ range nO, g x q * g x_1 q) * (d₀ x x_1 - γ x x_1)
  --> ⊢ 0 ≤ … + (4 - 2 * σ) * ∑ i ∈ range nO, ∑ i_1 ∈ range nO, (∑ q ∈ range nO, g i q * g i_1 q) * (d₀ i i_1 - γ i i_1)
  rw [← e]; /-> ⊢ 0 ≤ (S4 fun p q r s => g p q * g r s * Γ p q r s) + (4 - 2 * σ) * S4 T -/ linarith
lemma Qall (L : Lst.Facts) : 0 ≤ GT Γ 1 + S2 fun p r => FF p r*(d₀ p r-γ p r) := by
  have e (p r) : FF p r = ∑ b ∈ range 8, ∑ k ∈ range (gk 1 b), (4-2*sgn b)*∑ q ∈ range nO, gem 1 b k p q*gem 1 b k r q := by
    refine sc fun b _ => ?_
    --> b : ℕ;  x✝ : b < 8
    --> ⊢ ((4 - 2 * sgn b) * ∑ q ∈ range nO, if dpos b p q < dn b ∧ dpos b r q < dn b then sg b p q * sg b r q * GG 1 b (dpos b p q) (dpos b r q) else 0) = …
    rw [← mul_sum, sum_comm]; congr 1; refine sc fun q _ => ?_
    --> q : ℕ;  x✝ : q < nO  ⊢ (if … then … else 0) = ∑ x ∈ range (gk 1 b), gem 1 b x p q * gem 1 b x r q
    rw [← GG_eq]; split_ifs with h
    --> h : dpos b p q < dn b ∧ dpos b r q < dn b
    --> ⊢ … = sg b p q * sg b r q * GG 1 b (dpos b p q) (dpos b r q)
    · rfl
    --> h : ¬(dpos b p q < dn b ∧ dpos b r q < dn b)
    --> ⊢ 0 = sg b p q * sg b r q * GG 1 b (dpos b p q) (dpos b r q)
    · rcases not_and_or.1 h with h | h <;> simp [sg, h]
  simp only [e, sum_mul (range 8), sum_mul (range (gk _ _)), S2_sum, GT, ← sum_add_distrib]
  --> ⊢ 0 ≤ ∑ x ∈ range 8, ∑ x_1 ∈ range (gk 1 x), ((S4 fun p q r s => gem 1 x x_1 p q * gem 1 x x_1 r s * Γ p q r s) + S2 fun p q => ((4 - 2 * sgn x) * ∑ q_1 ∈ range nO, gem 1 x x_1 p q_1 * gem 1 x x_1 q q_1) * (d₀ p q - γ p q))
  refine sum_nonneg fun b hb => sum_nonneg fun k _ => Qone R _ (sgn_cases b) fun p hp q hq => ?_
  --> b : ℕ;  hb : b ∈ range 8;  k : ℕ;  x✝ : k ∈ range (gk 1 b);  p : ℕ;  hp : p < nO;  q : ℕ;  hq : q < nO
  --> ⊢ gem 1 b k q p = sgn b * gem 1 b k p q
  rw [mem_range] at hb
  --> hb : b < 8
  have d : dim b = nO := if_pos hb
  rw [gem, gem, sg_swap L (by omega) (by omega) (by omega), (L.2.1 b (by omega) p (by omega) q (by omega)).1, mul_assoc]
variable (F : Cert.Facts)
include F
lemma Xall : 0 ≤ S4 (fun p q r s => XX p q r s*Γ p q r s) + S2 (fun p r => x1 p r*γ p r) + 12*(trY 0+trY 1) := by
  have z (t) (ht : t < 2) {K} (hK : PosKernel K) : 0 ≤ S4 fun p q r s => ZG t p q r s*K (p,q) (r,s) := by
    refine (sum_nonneg (s := range 4) fun c hc => pull (F.2.2.2.2.2.1 t ht c (mem_range.1 hc)) hK zpos (fun p q => if zcl p q = c then 1 else 0) fun p hp q hq => ?_).trans_eq ?_
    --> c : ℕ;  hc : c ∈ range 4;  p : ℕ;  hp : p < nO;  q : ℕ;  hq : q < nO
    --> ⊢ (if zcl p q = c then 1 else 0) = 0 ∨ zpos p q < zn c
    · split_ifs with h
      --> h : zcl p q = c  ⊢ 1 = 0 ∨ zpos p q < zn c
      · right; rw [← h]; /-> ⊢ zpos p q < zn (zcl p q) -/ exact (F.2.1 p hp q hq).1.resolve_left (by simp at hc; /-> hc : c < 4  ⊢ ¬4 ≤ zcl p q -/ omega)
      --> h : ¬zcl p q = c  ⊢ 0 = 0 ∨ zpos p q < zn c
      · simp
    --> ⊢ (∑ i ∈ range 4, S4 fun p q r s => ((if zcl p q = i then 1 else 0) * if zcl r s = i then 1 else 0) * zb t i (zpos p q) (zpos r s) * K (p, q) (r, s)) = …
    rw [← S4_sum]; refine S4e fun p q r s => ?_
    --> p q r s : ℕ  ⊢ ∑ i ∈ range 4, … = ZG t p q r s * K (p, q) (r, s)
    rw [← sum_mul]; congr 1; simp only [mul_assoc, ite_mul, one_mul, zero_mul, sum_ite_eq, mem_range, ZG, ite_and]; try simp
  have a := z 0 (by omega) R.G1
  --> a : 0 ≤ S4 fun p q r s => ZG 0 p q r s * (d₀ (p, q).2 (r, s).2 * γ (p, q).1 (r, s).1 + Γ (p, q).1 (r, s).2 (p, q).2 (r, s).1)
  have b := z 1 (by omega) R.G3
  --> b : 0 ≤ S4 fun p q r s => ZG 1 p q r s * (3 * (d₀ (p, q).2 (r, s).2 * γ (p, q).1 (r, s).1) - 2 * Γ (p, q).1 (r, s).2 (r, s).1 (p, q).2 - Γ (p, q).1 (r, s).2 (p, q).2 (r, s).1)
  simp only [mul_add, mul_sub, mul_left_comm (ZG _ _ _ _ _) (OfNat.ofNat _ : ℝ), mul_left_comm (ZG _ _ _ _ _) 3, mul_left_comm (ZG _ _ _ _ _) 2, S4_add, S4_sub, S4_mul, S4_dg] at a b
  --> a : 0 ≤ (S2 fun p r => (∑ q ∈ range nO, ZG 0 p q r q) * γ p r) + S4 fun p q r s => ZG 0 p q r s * Γ p s q r
  --> b : 0 ≤ ((3 * S2 fun p r => (∑ q ∈ range nO, ZG 1 p q r q) * γ p r) - 2 * S4 fun p q r s => ZG 1 p q r s * Γ p s r q) - S4 fun p q r s => ZG 1 p q r s * Γ p s q r
  have m1 (t) : S4 (fun p q r s => ZG t p q r s*Γ p s q r) = S4 fun p q r s => ZG t p r s q*Γ p q r s := by rw [s34, s23]
  have m2 : S4 (fun p q r s => ZG 1 p q r s*Γ p s r q) = S4 fun p q r s => ZG 1 p s r q*Γ p q r s := by rw [s23, s34, s23]
  rw [m1] at a b; rw [m2] at b
  --> a : 0 ≤ (S2 fun p r => (∑ q ∈ range nO, ZG 0 p q r q) * γ p r) + S4 fun p q r s => ZG 0 p r s q * Γ p q r s
  --> b : 0 ≤ (… - 2 * S4 fun p q r s => ZG 1 p s r q * Γ p q r s) - S4 fun p q r s => ZG 1 p r s q * Γ p q r s
  have y (f) (hf : f < 2) (t) (ht : t < 2) {A} (hA : psd (ynf f) A) : 0 ≤ S2 fun p q => YY t f p q*A p q := by
    have l := (F.1.2 f hf).1.trans (F.1.2 f hf).2
    --> l : ynf f ≤ nO
    refine (psd_trace hA (F.2.2.2.2.1 f hf t ht) fun _ _ _ _ => by simp only [YY, max_comm, min_comm, and_comm]).trans_eq ?_
    --> ⊢ ∑ i ∈ range (ynf f), ∑ j ∈ range (ynf f), A i j * YY t f i j = S2 fun p q => YY t f p q * A p q
    rw [S2, sum_cut l _ fun p _ h => by simp [YY, h.not_gt]]; refine sc fun p _ => ?_
    --> p : ℕ;  x✝ : p < ynf f
    --> ⊢ ∑ j ∈ range (ynf f), A p j * YY t f p j = ∑ q ∈ range nO, YY t f p q * A p q
    rw [sum_cut l _ fun p _ h => by simp [YY, h.not_gt]]; /-> ⊢ ∑ j ∈ range (ynf f), A p j * YY t f p j = ∑ i ∈ range (ynf f), YY t f p i * A p i -/ simp only [mul_comm]
  have Y (f) (hf : f < 2) : 0 ≤ S4 (fun p q r s => (if q < ycut f then YY 1 f p r-YY 0 f p r else 0)*Γ p q r s*d₀ q s) + S2 (fun p r => (5*(YY 0 f p r-YY 1 f p r) - if p = r ∧ p < ycut f then 2*trY f else 0)*γ p r) + 12*trY f := by
    have u := y f hf 0 (by omega) (R.P _ (ycut f))
    --> u : 0 ≤ S2 fun p q => YY 0 f p q * (5 * γ p q - ∑ r ∈ range (ycut f), Γ p r q r)
    have v := y f hf 1 (by omega) (R.H _ _ (F.1.2 f hf).1)
    --> v : 0 ≤ S2 fun p q => YY 1 f p q * (2 * d₀ p q * (6 - ∑ r ∈ range (ycut f), γ r r) - (5 * γ p q - ∑ r ∈ range (ycut f), Γ p r q r))
    have ct (g : ℕ → ℝ) : ∑ q ∈ range nO, (if q < ycut f then g q else 0) = ∑ q ∈ range (ycut f), g q := by
      rw [sum_cut (F.1.2 f hf).2 _ fun _ _ h => if_neg h.not_gt]; /-> ⊢ (∑ i ∈ range (ycut f), if i < ycut f then g i else 0) = ∑ q ∈ range (ycut f), g q -/ exact sc fun _ h => if_pos h
    have e1 (c) : S2 (fun p q => YY 1 f p q*(2*d₀ p q*c)) = trY f*(2*c) := by rw [trY, sum_mul]; /-> ⊢ (S2 fun p q => YY 1 f p q * (2 * d₀ p q * c)) = ∑ i ∈ range nO, YY 1 f i i * (2 * c) -/ exact sc fun p h => by simp [d₀, h]
    have e2 : S2 (fun p r => (if p = r ∧ p < ycut f then 2*trY f else 0)*γ p r) = 2*trY f*∑ q ∈ range (ycut f), γ q q := by
      rw [mul_sum, ← ct]; /-> ⊢ … = ∑ q ∈ range nO, if q < ycut f then 2 * trY f * γ q q else 0 -/ exact sc fun p h => by simp [ite_and, h]
    specialize e1 (6 - ∑ q ∈ range (ycut f), γ q q)
    --> e1 : (S2 fun p q => YY 1 f p q * (2 * d₀ p q * (6 - ∑ q ∈ range (ycut f), γ q q))) = trY f * (2 * (6 - ∑ q ∈ range (ycut f), γ q q))
    rw [S4_d]; simp only [ite_mul, zero_mul, ct, ← mul_sum]
    --> ⊢ 0 ≤ ((S2 fun p r => (YY 1 f p r - YY 0 f p r) * ∑ i ∈ range (ycut f), Γ p i r i) + …) + 12 * trY f
    have k : S2 (fun p r => (YY 1 f p r-YY 0 f p r)*∑ q ∈ range (ycut f), Γ p q r q) + S2 (fun p r => (5*(YY 0 f p r-YY 1 f p r) - if p = r ∧ p < ycut f then 2*trY f else 0)*γ p r) + S2 (fun p r => (if p = r ∧ p < ycut f then 2*trY f else 0)*γ p r) + S2 (fun p q => YY 1 f p q*(2*d₀ p q*(6 - ∑ q ∈ range (ycut f), γ q q))) ≥ 0 :=
      (add_nonneg u v).trans_eq (by simp only [S2, ← sum_add_distrib]; exact sc fun _ _ => sc fun _ _ => by ring)
    linarith
  have t2 (g : ℕ → ℝ) : ∑ f ∈ range 2, g f = g 0+g 1 := by simp [sum_range_succ]
  rw [S4e (g := fun p q r s => ZG 0 p r s q*Γ p q r s - ZG 1 p r s q*Γ p q r s - 2*(ZG 1 p s r q*Γ p q r s) + ∑ f ∈ range 2, (if q < ycut f then YY 1 f p r-YY 0 f p r else 0)*Γ p q r s*d₀ q s) fun p q r s => by
    --> p q r s : ℕ
    --> ⊢ XX p q r s * Γ p q r s = ZG 0 p r s q * Γ p q r s - ZG 1 p r s q * Γ p q r s - 2 * (ZG 1 p s r q * Γ p q r s) + ∑ f ∈ range 2, (if q < ycut f then YY 1 f p r - YY 0 f p r else 0) * Γ p q r s * d₀ q s
    simp only [XX, t2, d₀]; /-> ⊢ (ZG 0 p r s q - ZG 1 p r s q - 2 * ZG 1 p s r q + if q = s then (if q < ycut 0 then YY 1 0 p r - YY 0 0 p r else 0) + if q < ycut 1 then YY 1 1 p r - YY 0 1 p r else 0 else 0) * Γ p q r s = … + (((if q < ycut 0 then YY 1 0 p r - YY 0 0 p r else 0) * Γ p q r s * if q = s then 1 else 0) + (if q < ycut 1 then YY 1 1 p r - YY 0 1 p r else 0) * Γ p q r s * if q = s then 1 else 0) -/ split_ifs <;> ring]
  --> ⊢ 0 ≤ ((S4 fun p q r s => ZG 0 p r s q * Γ p q r s - ZG 1 p r s q * Γ p q r s - 2 * (ZG 1 p s r q * Γ p q r s) + ∑ f ∈ range 2, (if q < ycut f then YY 1 f p r - YY 0 f p r else 0) * Γ p q r s * d₀ q s) + S2 fun p r => x1 p r * γ p r) + 12 * (trY 0 + trY 1)
  have y0 := Y 0 (by omega); have y1 := Y 1 (by omega)
  --> y0 : 0 ≤ ((S4 fun p q r s => (if q < ycut 0 then YY 1 0 p r - YY 0 0 p r else 0) * Γ p q r s * d₀ q s) + S2 fun p r => (5 * (YY 0 0 p r - YY 1 0 p r) - if p = r ∧ p < ycut 0 then 2 * trY 0 else 0) * γ p r) + 12 * trY 0
  --> y1 : 0 ≤ ((S4 fun p q r s => (if q < ycut 1 then YY 1 1 p r - YY 0 1 p r else 0) * Γ p q r s * d₀ q s) + S2 fun p r => (5 * (YY 0 1 p r - YY 1 1 p r) - if p = r ∧ p < ycut 1 then 2 * trY 1 else 0) * γ p r) + 12 * trY 1
  simp only [t2, S4_add, S4_sub, S4_mul]
  --> ⊢ 0 ≤ ((((S4 fun p q r s => ZG 0 p r s q * Γ p q r s) - S4 fun p q r s => ZG 1 p r s q * Γ p q r s) - 2 * S4 fun p q r s => ZG 1 p s r q * Γ p q r s) + ((S4 fun p q r s => (if q < ycut 0 then YY 1 0 p r - YY 0 0 p r else 0) * Γ p q r s * d₀ q s) + S4 fun p q r s => (if q < ycut 1 then YY 1 1 p r - YY 0 1 p r else 0) * Γ p q r s * d₀ q s) + S2 fun p r => x1 p r * γ p r) + 12 * (trY 0 + trY 1)
  simp only [x1, t2, add_mul, S2, sum_add_distrib, ← mul_sum, mul_assoc (3:ℝ)] at a b y0 y1 ⊢
  --> a : 0 ≤ ∑ x ∈ range nO, ∑ x_1 ∈ range nO, (∑ q ∈ range nO, ZG 0 x q x_1 q) * γ x x_1 + …
  --> b : 0 ≤ (3 * ∑ x ∈ range nO, ∑ x_1 ∈ range nO, (∑ q ∈ range nO, ZG 1 x q x_1 q) * γ x x_1 - …) - …
  --> y0 : 0 ≤ … + ∑ x ∈ range nO, ∑ x_1 ∈ range nO, (5 * (YY 0 0 x x_1 - YY 1 0 x x_1) - if x = x_1 ∧ x < ycut 0 then 2 * trY 0 else 0) * γ x x_1 + 12 * trY 0
  --> y1 : 0 ≤ … + ∑ x ∈ range nO, ∑ x_1 ∈ range nO, (5 * (YY 0 1 x x_1 - YY 1 1 x x_1) - if x = x_1 ∧ x < ycut 1 then 2 * trY 1 else 0) * γ x x_1 + 12 * trY 1
  --> ⊢ (long)
  linarith
lemma Dall (L : Lst.Facts) : S4 (fun p q r s => XX p q r s*Γ p q r s) + GT Γ 1 ≤ GT Γ 0/2 + 30*par 3 := by
  let u (b p q r s) : ℝ := if dpos b p q < dn b ∧ dpos b r s < dn b then 1 else 0
  have k (b) (hb : b < 8) : S4 (fun p q r s => XE p q r s*(u b p q r s*(Γ p q r s+sgn b*Γ p q s r)/2)) + ∑ k ∈ range (gk 1 b), S4 (fun p q r s => gem 1 b k p q*gem 1 b k r s*Γ p q r s) ≤ 1/2*∑ k ∈ range (gk 0 b), S4 (fun p q r s => gem 0 b k p q*gem 0 b k r s*Γ p q r s) := by
    have P := F.2.2.2.2.2.2.1 (b/4) (by omega) (b%4) (by omega)
    --> P : psd (dn (4 * (b / 4) + b % 4)) fun i j => GG 0 (4 * (b / 4) + b % 4) i j / 2 - GG 1 (4 * (b / 4) + b % 4) i j - XS (4 * (b / 4) + b % 4) (dp (4 * (b / 4) + b % 4) i) (dq (4 * (b / 4) + b % 4) i) (dp (4 * (b / 4) + b % 4) j) (dq (4 * (b / 4) + b % 4) j)
    rw [Nat.div_add_mod] at P
    --> P : psd (dn b) fun i j => GG 0 b i j / 2 - GG 1 b i j - XS b (dp b i) (dq b i) (dp b j) (dq b j)
    have P := pull P R.D (dpos b) (sg b) fun p _ q _ => by by_cases h : dpos b p q < dn b <;> simp [sg, h]
    --> P : 0 ≤ S4 fun p q r s => sg b p q * sg b r s * (GG 0 b (dpos b p q) (dpos b r s) / 2 - GG 1 b (dpos b p q) (dpos b r s) - XS b (dp b (dpos b p q)) (dq b (dpos b p q)) (dp b (dpos b r s)) (dq b (dpos b r s))) * Γ (p, q).1 (p, q).2 (r, s).1 (r, s).2
    have d : dim b = nO := if_pos hb
    let T (p q r s) := XE p q r s*(u b p q r s*(Γ p q r s+sgn b*Γ p q s r)/2)
    let U (p q r s) := XE p q r s*u b p q r s*Γ p q r s
    let V (p q r s) := XE p q r s*u b p q r s*Γ p q s r
    have e : S4 T = 1/2*(S4 U+sgn b*S4 V) := by rw [← S4_mul, ← S4_add, ← S4_mul]; /-> ⊢ S4 T = S4 fun p q r s => 1 / 2 * (U p q r s + sgn b * V p q r s) -/ exact S4e fun _ _ _ _ => by simp only [T, U, V]; /-> ⊢ XE x✝³ x✝² x✝¹ x✝ * (u b x✝³ x✝² x✝¹ x✝ * (Γ x✝³ x✝² x✝¹ x✝ + sgn b * Γ x✝³ x✝² x✝ x✝¹) / 2) = 1 / 2 * (XE x✝³ x✝² x✝¹ x✝ * u b x✝³ x✝² x✝¹ x✝ * Γ x✝³ x✝² x✝¹ x✝ + sgn b * (XE x✝³ x✝² x✝¹ x✝ * u b x✝³ x✝² x✝¹ x✝ * Γ x✝³ x✝² x✝ x✝¹)) -/ ring
    rw [S4c (g := fun p q r s => 1/2*(∑ k ∈ range (gk 0 b), gem 0 b k p q*gem 0 b k r s*Γ p q r s) - ∑ k ∈ range (gk 1 b), gem 1 b k p q*gem 1 b k r s*Γ p q r s - 1/4*(U p q r s+U q p s r+sgn b*(V p q s r+V q p r s)))] at P
    --> P : 0 ≤ S4 fun p q r s => 1 / 2 * ∑ k ∈ range (gk 0 b), gem 0 b k p q * gem 0 b k r s * Γ p q r s - ∑ k ∈ range (gk 1 b), gem 1 b k p q * gem 1 b k r s * Γ p q r s - 1 / 4 * (U p q r s + U q p s r + sgn b * (V p q s r + V q p r s))
    · clear_value U V
      simp only [S4_sub, S4_mul, S4_add, S4_sum] at P
      --> P : 0 ≤ ((1 / 2 * ∑ i ∈ range (gk 0 b), S4 fun p q r s => gem 0 b i p q * gem 0 b i r s * Γ p q r s) - ∑ i ∈ range (gk 1 b), S4 fun p q r s => gem 1 b i p q * gem 1 b i r s * Γ p q r s) - 1 / 4 * ((S4 U + S4 fun p q r s => U q p s r) + sgn b * ((S4 fun p q r s => V p q s r) + S4 fun p q => V q p))
      rw [← s12 V, ← s34 V, ← s12 fun p q r s => U p q s r, ← s34 U] at P
      --> P : 0 ≤ … - 1 / 4 * (S4 U + S4 U + sgn b * (S4 V + S4 V))
      simp only [T] at e; /-> e : (S4 fun p q r s => XE p q r s * (u b p q r s * (Γ p q r s + sgn b * Γ p q s r) / 2)) = 1 / 2 * (S4 U + sgn b * S4 V) -/ linarith
    intro p hp q hq r hr s hs
    --> p : ℕ;  hp : p < nO;  q : ℕ;  hq : q < nO;  r : ℕ;  hr : r < nO;  s : ℕ;  hs : s < nO
    --> ⊢ sg b p q * sg b r s * (GG 0 b (dpos b p q) (dpos b r s) / 2 - GG 1 b (dpos b p q) (dpos b r s) - XS b (dp b (dpos b p q)) (dq b (dpos b p q)) (dp b (dpos b r s)) (dq b (dpos b r s))) * Γ (p, q).1 (p, q).2 (r, s).1 (r, s).2 = 1 / 2 * ∑ k ∈ range (gk 0 b), … - ∑ k ∈ range (gk 1 b), gem 1 b k p q * gem 1 b k r s * Γ p q r s - 1 / 4 * (U p q r s + U q p s r + sgn b * (V p q s r + V q p r s))
    rw [← d] at hp hq hr hs
    --> hp : p < dim b;  hq : q < dim b;  hr : r < dim b;  hs : s < dim b
    have hb : b < 16 := by omega
    have v1 := sg_val L hb hp hq (fun p q => XS b p q (dp b (dpos b r s)) (dq b (dpos b r s))) (by unfold XS; rcases sgn_cases b with e | e <;> rw [e] <;> ring)
    --> v1 : sg b p q * XS b (dp b (dpos b p q)) (dq b (dpos b p q)) (dp b (dpos b r s)) (dq b (dpos b r s)) = if dpos b p q < dn b then XS b p q (dp b (dpos b r s)) (dq b (dpos b r s)) else 0
    have v2 := sg_val L hb hr hs (XS b p q) (by unfold XS; /-> ⊢ (XE p q s r + XE q p r s + sgn b * (XE p q r s + XE q p s r)) / 4 = sgn b * ((XE p q r s + XE q p s r + sgn b * (XE p q s r + XE q p r s)) / 4) -/ rcases sgn_cases b with e | e <;> rw [e] <;> ring)
    --> v2 : sg b r s * XS b p q (dp b (dpos b r s)) (dq b (dpos b r s)) = if dpos b r s < dn b then XS b p q r s else 0
    have v : sg b r s*(sg b p q*XS b (dp b (dpos b p q)) (dq b (dpos b p q)) (dp b (dpos b r s)) (dq b (dpos b r s))) = u b p q r s*XS b p q r s := by
      rw [v1, mul_ite, v2]; /-> ⊢ (if dpos b p q < dn b then if dpos b r s < dn b then XS b p q r s else 0 else sg b r s * 0) = u b p q r s * XS b p q r s -/ simp [u, ite_and]
    simp only [← sum_mul, ← GG_eq, U, V, u, ← (L.2.1 b hb p hp q hq).1, ← (L.2.1 b hb r hr s hs).1, R.sw q p, XS] at v ⊢
    linear_combination -v*Γ p q r s
  have K := sum_le_sum fun b hb => k b (mem_range.1 hb)
  --> K : ∑ i ∈ range 8, ((S4 fun p q r s => XE p q r s * (u i p q r s * (Γ p q r s + sgn i * Γ p q s r) / 2)) + ∑ k ∈ range (gk 1 i), S4 fun p q r s => gem 1 i k p q * gem 1 i k r s * Γ p q r s) ≤ ∑ i ∈ range 8, 1 / 2 * ∑ k ∈ range (gk 0 i), S4 fun p q r s => gem 0 i k p q * gem 0 i k r s * Γ p q r s
  rw [sum_add_distrib, ← mul_sum, ← GT, ← GT, ← S4_sum] at K
  --> K : (S4 fun p q r s => ∑ i ∈ range 8, …) + GT Γ 1 ≤ 1 / 2 * GT Γ 0
  let W (p q r s) := (ucov 0 p q r s*(Γ p q r s+Γ p q s r) + ucov 4 p q r s*(Γ p q r s-Γ p q s r))/2
  have w (p q r s) : ∑ b ∈ range 8, u b p q r s*(Γ p q r s+sgn b*Γ p q s r)/2 = W p q r s := by
    simp only [W, ucov, u, Nat.cast_sum, Nat.cast_ite, sum_mul]; rw [sum_range_add _ 4 4, add_div, sum_div, sum_div]
    congr 1 <;> refine sc fun b _ => ?_
    --> b : ℕ;  x✝ : b < 4
    --> ⊢ (if dpos b p q < dn b ∧ dpos b r s < dn b then 1 else 0) * (Γ p q r s + sgn b * Γ p q s r) / 2 = (if dpos (0 + b) p q < dn (0 + b) ∧ dpos (0 + b) r s < dn (0 + b) then ↑1 else ↑0) * (Γ p q r s + Γ p q s r) / 2
    · rw [show sgn b = 1 from if_pos (by omega)]; /-> ⊢ … * (Γ p q r s + 1 * Γ p q s r) / 2 = … -/ simp
    --> b : ℕ;  x✝ : b < 4
    --> ⊢ (if dpos (4 + b) p q < dn (4 + b) ∧ dpos (4 + b) r s < dn (4 + b) then 1 else 0) * (Γ p q r s + sgn (4 + b) * Γ p q s r) / 2 = (if dpos (4 + b) p q < dn (4 + b) ∧ dpos (4 + b) r s < dn (4 + b) then ↑1 else ↑0) * (Γ p q r s - Γ p q s r) / 2
    · rw [show sgn (4+b) = -1 from if_neg (by omega)]; /-> ⊢ … * (Γ p q r s + -1 * Γ p q s r) / 2 = … -/ simp [sub_eq_add_neg]
  simp only [← mul_sum, w] at K; simp only [XE, sub_mul, S4_sub] at K
  --> K : ((S4 fun p q r s => XX p q r s * W p q r s) - S4 fun p q r s => (if q = s ∧ p = r then par 3 else 0) * W p q r s) + GT Γ 1 ≤ 1 / 2 * GT Γ 0
  have a : S4 (fun p q r s => XX p q r s*W p q r s) = S4 fun p q r s => XX p q r s*Γ p q r s := S4c fun p hp q hq r hr s hs => by
    --> p : ℕ;  hp : p < nO;  q : ℕ;  hq : q < nO;  r : ℕ;  hr : r < nO;  s : ℕ;  hs : s < nO
    --> ⊢ XX p q r s * W p q r s = XX p q r s * Γ p q r s
    by_cases g : good p q r s = 1
    --> g : good p q r s = 1
    · have g : ucov 0 p q r s = 1 ∧ (ucov 4 p q r s = 1 ∨ p = q ∨ r = s) := by by_contra h; rw [good, if_neg h] at g; /-> g : 0 = 1;  h : ¬(ucov 0 p q r s = 1 ∧ (ucov 4 p q r s = 1 ∨ p = q ∨ r = s))  ⊢ False -/ omega
      congr 1; simp only [W, g.1]; rcases g.2 with h | rfl | rfl
      --> h : ucov 4 p q r s = 1
      --> ⊢ (↑1 * (Γ p q r s + Γ p q s r) + ↑(ucov 4 p q r s) * (Γ p q r s - Γ p q s r)) / 2 = Γ p q r s
      · simp [h]
      --> hq : p < nO;  g✝ : good p p r s = 1;  g : ucov 0 p p r s = 1 ∧ (ucov 4 p p r s = 1 ∨ p = p ∨ r = s)
      --> ⊢ (↑1 * (Γ p p r s + Γ p p s r) + ↑(ucov 4 p p r s) * (Γ p p r s - Γ p p s r)) / 2 = Γ p p r s
      · simp [R.sw p p s r]
      --> hs : r < nO;  g✝ : good p q r r = 1;  g : ucov 0 p q r r = 1 ∧ (ucov 4 p q r r = 1 ∨ p = q ∨ r = r)
      --> ⊢ (↑1 * (Γ p q r r + Γ p q r r) + ↑(ucov 4 p q r r) * (Γ p q r r - Γ p q r r)) / 2 = Γ p q r r
      · simp
    --> g : ¬good p q r s = 1
    have z {q r s} (hq : q < nO) (hr : r < nO) (hs : s < nO) (t) (ht : t < 2) (h : ¬(good p s q r = 1 ∧ good p s r q = 1)) : ZG t p q r s = 0 := by
      rcases F.2.2.1 p hp q hq with k | k
      --> k : 4 ≤ zcl p q
      · simp [ZG, k.not_gt]
      --> k : ∀ r < nO, ∀ s < nO, ∀ t < 2, ZG t p q r s = 0 ∨ good p s q r = 1 ∧ good p s r q = 1
      · exact (k r hr s hs t ht).resolve_right h
    have : XX p q r s = 0 := by
      rw [XX, z hr hs hq 0 (by omega) (g ·.1), z hr hs hq 1 (by omega) (g ·.1), z hs hr hq 1 (by omega) (g ·.2)]
      --> ⊢ (0 - 0 - 2 * 0 + if q = s then ∑ f ∈ range 2, if q < ycut f then YY 1 f p r - YY 0 f p r else 0 else 0) = 0
      split_ifs with h
      --> h : q = s  ⊢ (0 - 0 - 2 * 0 + ∑ f ∈ range 2, if q < ycut f then YY 1 f p r - YY 0 f p r else 0) = 0
      · subst h; rw [sum_eq_zero fun f hf => ?_]; /-> hs : q < nO;  g : ¬good p q r q = 1  ⊢ 0 - 0 - 2 * 0 + 0 = 0 -/ simp
        --> hs : q < nO;  g : ¬good p q r q = 1;  f : ℕ;  hf : f ∈ range 2
        --> ⊢ (if q < ycut f then YY 1 f p r - YY 0 f p r else 0) = 0
        split_ifs with h
        --> h : q < ycut f  ⊢ YY 1 f p r - YY 0 f p r = 0
        · have y (t ht) := (F.2.2.2.1 f (mem_range.1 hf) t ht p hp r hr q h).resolve_right g
          --> y : ∀ t < 2, YY t f p r = 0
          simp [y]
        --> h : ¬q < ycut f  ⊢ 0 = 0
        · rfl
      --> h : ¬q = s  ⊢ 0 - 0 - 2 * 0 + 0 = 0
      · simp
    simp [this]
  try simp only [Nat.cast_zero] at K
  have c : S4 (fun p q r s => (if q = s ∧ p = r then par 3 else 0)*W p q r s) ≤ par 3*(5*6) := by
    refine le_trans ?_ (mul_le_mul_of_nonneg_left (mul_le_mul_of_nonneg_left (R.tr nO) (by norm_num)) F.1.1)
    --> ⊢ (S4 fun p q r s => (if q = s ∧ p = r then par 3 else 0) * W p q r s) ≤ par 3 * (5 * ∑ r ∈ range nO, γ r r)
    rw [mul_sum, mul_sum, S4, S2]; refine sum_le_sum fun p hp => ?_
    --> p : ℕ;  hp : p ∈ range nO
    --> ⊢ (∑ q ∈ range nO, S2 fun r s => (if q = s ∧ p = r then par 3 else 0) * W p q r s) ≤ par 3 * (5 * γ p p)
    have P := R.P nO nO fun i => if i = p then 1 else 0
    --> P : 0 ≤ ∑ i ∈ range nO, ∑ j ∈ range nO, (if i = p then 1 else 0) * (fun p q => 5 * γ p q - ∑ r ∈ range nO, Γ p r q r) i j * if j = p then 1 else 0
    rw [mem_range] at hp; simp [hp] at P
    --> hp : p < nO;  P : ∑ r ∈ range nO, Γ p r p r ≤ 5 * γ p p
    refine le_trans ?_ (mul_le_mul_of_nonneg_left P F.1.1)
    --> ⊢ … ≤ par 3 * ∑ r ∈ range nO, Γ p r p r
    rw [mul_sum]; refine sum_le_sum fun q hq => ?_
    --> q : ℕ;  hq : q ∈ range nO
    --> ⊢ (S2 fun r s => (if q = s ∧ p = r then par 3 else 0) * W p q r s) ≤ par 3 * Γ p q p q
    rw [mem_range] at hq
    --> hq : q < nO
    simp [S2, ite_and, hp, hq]
    --> ⊢ par 3 * W p q p q ≤ par 3 * Γ p q p q
    refine mul_le_mul_of_nonneg_left ?_ F.1.1
    --> ⊢ W p q p q ≤ Γ p q p q
    have d1 := R.D.nonneg 2 ![1,1] ![(p,q),(q,p)]
    --> d1 : 0 ≤ ∑ i, ∑ j, ![1, 1] i * Γ (![(p, q), (q, p)] i).1 (![(p, q), (q, p)] i).2 (![(p, q), (q, p)] j).1 (![(p, q), (q, p)] j).2 * ![1, 1] j
    have d2 := R.D.nonneg 2 ![1,-1] ![(p,q),(q,p)]
    --> d2 : 0 ≤ ∑ i, ∑ j, ![1, -1] i * Γ (![(p, q), (q, p)] i).1 (![(p, q), (q, p)] i).2 (![(p, q), (q, p)] j).1 (![(p, q), (q, p)] j).2 * ![1, -1] j
    simp [R.sw q p] at d1 d2
    --> d1 : 0 ≤ Γ p q p q + Γ p q q p + (Γ p q q p + Γ p q p q)
    --> d2 : 0 ≤ Γ p q p q + -Γ p q q p + (-Γ p q q p + Γ p q p q)
    obtain ⟨-, u1, u2⟩ := F.2.1 p hp q hq
    --> u1 : ucov 0 p q p q ≤ 1;  u2 : ucov 4 p q p q ≤ 1
    simp only [W]; /-> ⊢ (↑(ucov 0 p q p q) * (Γ p q p q + Γ p q q p) + ↑(ucov 4 p q p q) * (Γ p q p q - Γ p q q p)) / 2 ≤ Γ p q p q -/ interval_cases ucov 0 p q p q <;> interval_cases ucov 4 p q p q <;> push_cast <;> linarith
  linarith
end HB
end
end

-- Module Upper
def Upper.Facts : Prop :=
  (∀ «k» : ℕ, «k» < (Numerics.«usz») → (∀ «i» : ℕ, «i» < (6 : ℕ) → (∀ «j» : ℕ, «j» < (6 : ℕ) → ((Numerics.«uA» «k» «i» «j») = (Numerics.«uA» «k» «j» «i»))))) ∧
  (∀ «k» : ℕ, «k» < (Numerics.«usz») → (Numerics.psd (6 : ℕ) fun «i» «j» : ℕ => ((Numerics.«uA» «k» «i» «j») - (if («i» = «j») then (0.000001 : ℝ) else (0 : ℝ))))) ∧
  (((∑ «a» ∈ Finset.range (Numerics.«usz»), ((((Numerics.«uc» «a») * (Numerics.«upair» «a» «a»)) * (Numerics.«uc» «a»)) + ((2 : ℝ) * (∑ «b» ∈ Finset.range «a», (((Numerics.«uc» «a») * (Numerics.«upair» «a» «b»)) * (Numerics.«uc» «b»))))))) < (0 : ℝ)) ∧
  True
section
noncomputable section
namespace HB
open QM Finset Numerics ECG
lemma nuc_dist : ‖pt (-5.286) - pt 2.643‖ = 7.929 := by
  rw [← sq_eq_sq₀ (norm_nonneg _) (by norm_num), EuclideanSpace.real_norm_sq_eq, Fin.sum_univ_three]; /-> ⊢ (pt (-5.286) - pt 2.643).ofLp 0 ^ 2 + (pt (-5.286) - pt 2.643).ofLp 1 ^ 2 + (pt (-5.286) - pt 2.643).ofLp 2 ^ 2 = 7.929 ^ 2 -/ norm_num
lemma nuc_eq : nuclei = [(2, pt (-5.286)), (4, pt 2.643)] := rfl
lemma nuc_rep : nuclearRepulsion nuclei = 8000/7929 := by
  simp only [nuc_eq, nuclearRepulsion, List.map, nuc_dist]; /-> ⊢ [2 * 4 / 7.929].sum + ([].sum + 0) = 8000 / 7929 -/ norm_num
lemma ainv_eq (u d) : ainv u d = qm_avg_inv u (d^2) := by
  unfold ainv; split_ifs with h
  --> h : tiny < |d|  ⊢ erf (1 / √u * |d|) / |d| = qm_avg_inv u (d ^ 2)
  · rw [← softCoulomb_eq_erf _ (lt_trans (by norm_num [tiny]) h).ne', softCoulomb_eq_boys, qm_avg_inv, Real.sqrt_mul Real.pi_pos.le]
    --> ⊢ 2 * (1 / √u) / √Real.pi * boys 0 ((1 / √u) ^ 2 * |d| ^ 2) = 2 / (√Real.pi * √u) * boys 0 (d ^ 2 / u)
    rcases le_total 0 u with k | k
    --> k : 0 ≤ u
    · rw [div_pow, Real.sq_sqrt k, sq_abs]; congr 1; ring; congr 1; /-> ⊢ 1 ^ 2 / u * d ^ 2 = d ^ 2 / u -/ ring
    --> k : u ≤ 0
    · simp [Real.sqrt_eq_zero_of_nonpos k]
  --> h : ¬tiny < |d|  ⊢ qm_avg_inv u (d ^ 2) = qm_avg_inv u (d ^ 2)
  · rfl
def ug (a : ℕ) := gauss (square 6 (uA a)) (points 6 us)
lemma uel_eq {a b} (ha : (square 6 (uA a)).PosDef) (hb : (square 6 (uA b)).PosDef) (p E) :
    uel a b p E = form (molecule 6 3 nuclei) (ug a) (fun x => ug b (x ∘ (spinPerm 6 3 p).symm)) - E * ∫ x, ug a x * ug b (x ∘ (spinPerm 6 3 p).symm) := by
  obtain ⟨hB, e⟩ := permute_tables hb (σ := spinPerm 6 3 p) (q := upm p) (spinPerm_val p) us
  --> hB : (square 6 fun i j => uA b (upm p i) (upm p j)).PosDef
  --> e : ∀ (x : Fin 6 → Space), gauss (square 6 (uA b)) (points 6 us) (x ∘ ⇑(Equiv.symm (spinPerm 6 3 p))) = gauss (square 6 fun i j => uA b (upm p i) (upm p j)) (points 6 fun i => us (upm p i)) x
  simp only [ug, e]
  --> ⊢ uel a b p E = (form (molecule 6 3 nuclei) (gauss (square 6 (uA a)) (points 6 us)) fun x => gauss (square 6 fun i j => uA b (upm p i) (upm p j)) (points 6 fun i => us (upm p i)) x) - E * ∫ (x : Config 6), gauss (square 6 (uA a)) (points 6 us) x * gauss (square 6 fun i j => uA b (upm p i) (upm p j)) (points 6 fun i => us (upm p i)) x
  unfold uel; extract_lets C0 C1 C2 C3 C4 C5 C6 rh m w
  --> C0 C1 C2 C3 C4 C5 C6 : ℕ → ℕ → ℝ;  rh m w : ℕ → ℝ  ⊢ (long)
  obtain ⟨h1, h2, h3, h4⟩ := of_tables ha hB us (fun i => us (upm p i)) C0 C6 (fun i k => if k = 2 then m i else 0) rfl rfl (by
    --> ⊢ (fun i k => if k = 2 then m i else 0) = fun i k => ∑ j ∈ range 6, C6 i j * ∑ l ∈ range 6, (uA a j l * us l k + uA b (upm p j) (upm p l) * us (upm p l) k)
    ext i k; split_ifs with h
    --> i k : ℕ;  h : k = 2
    --> ⊢ m i = ∑ j ∈ range 6, C6 i j * ∑ l ∈ range 6, (uA a j l * us l k + uA b (upm p j) (upm p l) * us (upm p l) k)
    · subst h; /-> ⊢ m i = ∑ j ∈ range 6, C6 i j * ∑ l ∈ range 6, (uA a j l * us l 2 + uA b (upm p j) (upm p l) * us (upm p l) 2) -/ rfl
    --> i k : ℕ;  h : ¬k = 2
    --> ⊢ 0 = ∑ j ∈ range 6, C6 i j * ∑ l ∈ range 6, (uA a j l * us l k + uA b (upm p j) (upm p l) * us (upm p l) k)
    · simp [us, h])
  --> h1 : (square 6 (uA a) + square 6 fun i j => uA b (upm p i) (upm p j))⁻¹ = square 6 C6
  --> h2 : centre (square 6 (uA a)) (square 6 fun i j => uA b (upm p i) (upm p j)) (points 6 us) (points 6 fun i => us (upm p i)) = points 6 fun i k => if k = 2 then m i else 0
  --> h3 : overlap (square 6 (uA a)) (square 6 fun i j => uA b (upm p i) (upm p j)) (points 6 us) (points 6 fun i => us (upm p i)) = Real.exp (∑ i ∈ range 6, ∑ k ∈ range 3, (us i k - us (upm p i) k) * ∑ j ∈ range 6, uA a i j * ((if k = 2 then m j else 0) - us j k)) * √(Real.pi ^ 6 / ∏ k ∈ range 6, eliminate C0 k k k) ^ 3
  --> h4 : ∀ (i : Fin 6), kineticRatio (square 6 (uA a)) (square 6 fun i j => uA b (upm p i) (upm p j)) (points 6 us) (points 6 fun i => us (upm p i)) i = 3 * ∑ j ∈ range 6, uA a (↑i) j * ∑ l ∈ range 6, C6 j l * uA b (upm p ↑i) (upm p l) - 2 * ∑ k ∈ range 3, (∑ j ∈ range 6, uA a (↑i) j * ((if k = 2 then m j else 0) - us j k)) ^ 2
  --> ⊢ (long)
  have d : ∏ k ∈ range 6, eliminate C0 k k k = C0 0 0*C1 1 1*C2 2 2*C3 3 3*C4 4 4*C5 5 5 := by
    simp only [prod_range_succ, prod_range_zero, one_mul]; /-> ⊢ eliminate C0 0 0 0 * eliminate C0 1 1 1 * eliminate C0 2 2 2 * eliminate C0 3 3 3 * eliminate C0 4 4 4 * eliminate C0 5 5 5 = … -/ rfl
  have z0 (i) : us i 0 = 0 := by simp [us]
  have z1 (i) : us i 1 = 0 := by simp [us]
  have s3 (f : ℕ → ℝ) : ∑ k ∈ range 3, f k = f 0+f 1+f 2 := by simp [sum_range_succ]
  rw [form_gauss (regular_molecule _ _ _).weight ha hB, integral_gauss_mul ha hB, avg_molecule (ha.add hB).inv, mul_comm E, ← mul_sub, h1, h2, h3, d, nuc_rep]
  simp only [h4, w, s3, z0, z1]
  clear h1 h2 h3 h4 d
  clear_value w m rh C6 C5 C4 C3 C2 C1 C0
  congr 1
  · simp
  congr 2
  · rw [Finset.sum_range]; simp [molecule]
  congr 1
  rw [Finset.sum_range]; refine sum_congr rfl fun i _ => ?_
  --> i : Fin 6;  x✝ : i ∈ univ  ⊢ (long)
  congr 1
  --> ⊢ ∑ j ∈ range ↑i, ainv (C6 ↑i ↑i - C6 (↑i) j - C6 j ↑i + C6 j j) (m ↑i - m j) = ∑ j < i, qm_avg_inv (square 6 C6 i i - square 6 C6 i j - square 6 C6 j i + square 6 C6 j j) (‖points 6 (fun i k => if k = 2 then m i else 0) i - points 6 (fun i k => if k = 2 then m i else 0) j‖ ^ 2)
  · rw [← Nat.Iio_eq_range, ← Fin.map_valEmbedding_Iio, sum_map]
    --> ⊢ ∑ x < i, ainv (C6 ↑i ↑i - C6 (↑i) (Fin.valEmbedding x) - C6 (Fin.valEmbedding x) ↑i + C6 (Fin.valEmbedding x) (Fin.valEmbedding x)) (m ↑i - m (Fin.valEmbedding x)) = …
    simp [ainv_eq, square, points, EuclideanSpace.real_norm_sq_eq, Fin.sum_univ_three]
  --> ⊢ 2 * ainv (C6 ↑i ↑i) (m ↑i - us 2 2) + 4 * ainv (C6 ↑i ↑i) (m ↑i - us 0 2) = (List.map (fun n => n.1 * qm_avg_inv (square 6 C6 i i) (‖points 6 (fun i k => if k = 2 then m i else 0) i - n.2‖ ^ 2)) nuclei).sum
  · simp [nuc_eq, ainv_eq, square, points, EuclideanSpace.real_norm_sq_eq, Fin.sum_univ_three, us]
lemma sum_tri (f : ℕ → ℕ → ℝ) (n) (h : ∀ a < n, ∀ b < n, f a b = f b a) : ∑ a ∈ range n, ∑ b ∈ range n, f a b = ∑ a ∈ range n, (f a a + 2*∑ b ∈ range a, f a b) := by
  induction n with
  | zero => simp
  | succ n ih =>
    rw [sum_range_succ, sum_range_succ (fun a => f a a + _), ← ih fun a _ b _ => h a (by omega) b (by omega)]
    simp only [sum_range_succ, sum_add_distrib]; rw [sc fun a _ => h a (by omega) n (by omega)]; ring
theorem upper (F : Upper.Facts) : quantity < -17.5646 := by
  have pd (a) (h : a < usz) : (square 6 (uA a)).PosDef := posDef_square (by norm_num) (F.1 a h) (F.2.1 a h)
  have tg (a) (h : a < usz) : Trial (ug a) := trial_gauss (pd a h) _
  have R := regular_molecule 6 3 nuclei
  --> R : Regular (molecule 6 3 nuclei)
  have H := (isL2Form_admits R.weight R.sector.subspace).shift (-17.5646)
  --> H : IsForm (Admits (molecule 6 3 nuclei).Allowed) fun f g => form (molecule 6 3 nuclei) f g - -17.5646 * ∫ (x : Config 6), f x * g x
  have ad (a) (h : a < usz) : Admits (molecule 6 3 nuclei).Allowed (antisym 3 (ug a)) := (smoothable_pauli 3).admits (trial_antisym 3 (tg a h)) (pauli_antisym _ _)
  have n : qm_perms 6 3 = 36 := by simp [qm_perms, qm_choices]
  have el (a) (ha : a < usz) (b) (hb : b < usz) : form (molecule 6 3 nuclei) (antisym 3 (ug a)) (antisym 3 (ug b)) - (-17.5646) * ∫ x, antisym 3 (ug a) x * antisym 3 (ug b) x = 36*upair a b := by
    rw [form_antisym R.weight (fun _ _ => rfl) (fun _ _ => molecule_potential_comp _ _ _) (tg a ha) (tg b hb), integral_antisym (tg a ha).memLp (tg b hb).memLp, n]
    --> ⊢ (↑36 * ∑ p ∈ range 36, qm_perm_sign 6 3 p * form (molecule 6 3 nuclei) (ug a) fun x => ug b (x ∘ ⇑(Equiv.symm (spinPerm 6 3 p)))) - -17.5646 * (↑36 * ∑ p ∈ range 36, qm_perm_sign 6 3 p * ∫ (x : Config 6), ug a x * ug b (x ∘ ⇑(Equiv.symm (spinPerm 6 3 p)))) = 36 * upair a b
    simp only [upair, uel_eq (pd a ha) (pd b hb), mul_sum, ← sum_sub_distrib]
    exact sc fun _ _ => by push_cast; /-> x✝ : x✝¹ < 36  ⊢ (long) -/ ring
  refine R.groundEnergy_lt (φ := ∑ a ∈ range usz, uc a • antisym 3 (ug a)) (H.toIsSubspace.sum (fun a h => ad a (mem_range.1 h)) _) ?_
  --> ⊢ (molecule 6 3 nuclei).energy (∑ a ∈ range usz, uc a • antisym 3 (ug a)) < -17.5646 * ∫ (x : Config 6), (∑ a ∈ range usz, uc a • antisym 3 (ug a)) x ^ 2
  rw [← sub_neg, ← form_self]; simp only [sq]
  --> ⊢ form (molecule 6 3 nuclei) … … - -17.5646 * ∫ (x : Config 6), (∑ a ∈ range usz, uc a • antisym 3 (ug a)) x * (∑ a ∈ range usz, uc a • antisym 3 (ug a)) x < 0
  rw [H.expand ad, sc fun a ha => sc fun b hb => show _ = 36*(uc a*upair a b*uc b) by rw [el a ha b hb]; /-> ⊢ uc a * (36 * upair a b) * uc b = 36 * (uc a * upair a b * uc b) -/ ring]
  --> ⊢ ∑ i ∈ range usz, ∑ i_1 ∈ range usz, 36 * (uc i * upair i i_1 * uc i_1) < 0
  simp only [← mul_sum]
  --> ⊢ 36 * ∑ i ∈ range usz, ∑ i_1 ∈ range usz, uc i * upair i i_1 * uc i_1 < 0
  rw [sum_tri]
  --> ⊢ 36 * ∑ a ∈ range usz, (uc a * upair a a * uc a + 2 * ∑ b ∈ range a, uc a * upair a b * uc b) < 0
  · exact mul_neg_of_pos_of_neg (by norm_num) F.2.2.1
  --> ⊢ ∀ a < usz, ∀ b < usz, uc a * upair a b * uc b = uc b * upair b a * uc a
  · intro a ha b hb
    --> a : ℕ;  ha : a < usz;  b : ℕ;  hb : b < usz
    have := H.symm _ _ (ad a ha) (ad b hb)
    --> this : form (molecule 6 3 nuclei) (antisym 3 (ug a)) (antisym 3 (ug b)) - -17.5646 * ∫ (x : Config 6), antisym 3 (ug a) x * antisym 3 (ug b) x = form (molecule 6 3 nuclei) (antisym 3 (ug b)) (antisym 3 (ug a)) - -17.5646 * ∫ (x : Config 6), antisym 3 (ug b) x * antisym 3 (ug a) x
    rw [el a ha b hb, el b hb a ha] at this
    --> this : 36 * upair a b = 36 * upair b a
    rw [show upair a b = upair b a by linarith]; /-> ⊢ uc a * upair b a * uc b = uc b * upair b a * uc a -/ ring
end HB
end
end

-- Module Low
def Low.Facts : Prop :=
  (∀ «t» : ℕ, «t» < (Numerics.«gn» (2 : ℕ)) → ((0 : ℝ) ≤ (Numerics.«gc» (2 : ℕ) «t»))) ∧
  (Numerics.psd Numerics.«nO» fun «p» «r» : ℕ => (((((0.9999904 : ℝ) * (Numerics.«MM» «p» «r»)) - (Numerics.«x1» «p» «r»)) + (Numerics.«FF» «p» «r»)) + (if («p» = «r») then … (the rest restates the numerics in Lean)
section
noncomputable section
namespace HB
open QM Finset Numerics
def Ufn (x : Space) := par 0*(4*gs 2 ‖x-pt 2.643‖ + 2*gs 2 ‖x-pt (-5.286)‖)
def vfn (x : Space) := Ufn x - (2/‖x-pt (-5.286)‖ + 4/‖x-pt 2.643‖)
def wfn (x y : Space) := 1/‖x-y‖ - gs 2 ‖x-y‖ + 0.0000031
variable (B : Base.Facts)
include B
lemma tU {E : Type} [NormedAddCommGroup E] [NormedSpace ℝ E] {g : E → Space} (hg : Tempered g) : Tempered fun x => Ufn (g x) :=
  (Tempered.const _).mul (((Tempered.const _).mul (temp_gs B (by omega) (by fun_prop))).add ((Tempered.const _).mul (temp_gs B (by omega) (by fun_prop))))
lemma wv : Weight vfn := (tU B (g := fun x => x) (by fun_prop)).weight.sub (by fun_prop)
lemma ww {N} {i j : Fin N} (h : i ≠ j) : Weight fun x : Config N => wfn (x i) (x j) :=
  (Weight.sub (by fun_prop (disch := assumption)) (temp_gs B (by omega) (by fun_prop)).weight).add (by fun_prop)
lemma one_true (R : Rad.Facts) (O : One.Facts) {u} (hu : Test u) : (par 1-0.9999904*par 2)*(∫ x, u x^2) + 0.9999904*quad nO MM (fun p => ip (orb p) u) ≤ form₁ vfn u u := by
  have a := one_body B O R hu.trial
  --> a : (quad nO MM fun p => ip (orb p) u) ≤ form₁ (Vw (2 / 3)) u u + par 2 * ∫ (x : Space), u x ^ 2
  have w1 := wv B; have w2 := wVw B (2/3)
  --> w1 : Weight vfn;  w2 : Weight (Vw (2 / 3))
  have h1 := hardy hu (pt 2.643); have h2 := hardy hu (pt (-5.286))
  --> h1 : ∫ (x : Space), 1 / ‖x - pt 2.643‖ ^ 2 * u x ^ 2 ≤ 4 * ∫ (x : Space), gradSq u x
  --> h2 : ∫ (x : Space), 1 / ‖x - pt (-5.286)‖ ^ 2 * u x ^ 2 ≤ 4 * ∫ (x : Space), gradSq u x
  have k : ∫ x, par 1*u x^2 + 0.9999904*(Vw (2/3) x*u x^2) ≤ ∫ x, vfn x*u x^2 + 0.0000008*(1/‖x-pt 2.643‖^2*u x^2) + 0.0000004*(1/‖x-pt (-5.286)‖^2*u x^2) := by
    refine integral_mono_ae (by fun_prop) (by fun_prop) ?_
    --> ⊢ (fun x => …) ≤ᵐ[volume] fun x => …
    filter_upwards [volume.ae_ne (pt 2.643), volume.ae_ne (pt (-5.286))] with x p q
    --> x : Space;  p : x ≠ pt 2.643;  q : x ≠ pt (-5.286)
    --> ⊢ par 1 * u x ^ 2 + 0.9999904 * (Vw (2 / 3) x * u x ^ 2) ≤ vfn x * u x ^ 2 + 8e-7 * (1 / ‖x - pt 2.643‖ ^ 2 * u x ^ 2) + 4e-7 * (1 / ‖x - pt (-5.286)‖ ^ 2 * u x ^ 2)
    have p := mul_le_mul_of_nonneg_right (ptV B R (norm_sub_pos_iff.2 p)) (sq_nonneg (u x))
    --> p : par 1 * u x ^ 2 ≤ (6 * 2e-7 / ‖x - pt 2.643‖ ^ 2 + -6 / ‖x - pt 2.643‖ + 6 * par 0 * gs 2 ‖x - pt 2.643‖ + -0.9999904 * gs 1 ‖x - pt 2.643‖) * u x ^ 2
    have q := mul_le_mul_of_nonneg_right (ptV B R (norm_sub_pos_iff.2 q)) (sq_nonneg (u x))
    --> q : par 1 * u x ^ 2 ≤ (6 * 2e-7 / ‖x - pt (-5.286)‖ ^ 2 + -6 / ‖x - pt (-5.286)‖ + 6 * par 0 * gs 2 ‖x - pt (-5.286)‖ + -0.9999904 * gs 1 ‖x - pt (-5.286)‖) * u x ^ 2
    have e : Vw (2/3) x = 2/3*gs 1 ‖x-pt 2.643‖ + (1-2/3)*gs 1 ‖x-pt (-5.286)‖ := rfl
    rw [e, vfn, Ufn]; /-> ⊢ par 1 * u x ^ 2 + 0.9999904 * ((2 / 3 * gs 1 ‖x - pt 2.643‖ + (1 - 2 / 3) * gs 1 ‖x - pt (-5.286)‖) * u x ^ 2) ≤ (par 0 * (4 * gs 2 ‖x - pt 2.643‖ + 2 * gs 2 ‖x - pt (-5.286)‖) - (2 / ‖x - pt (-5.286)‖ + 4 / ‖x - pt 2.643‖)) * u x ^ 2 + … + … -/ linear_combination 2/3*p+1/3*q
  simp (disch := fun_prop) only [integral_add, integral_const_mul] at k
  --> k : (par 1 * ∫ (a : Space), u a ^ 2) + 0.9999904 * ∫ (a : Space), Vw (2 / 3) a * u a ^ 2 ≤ ((∫ (a : Space), vfn a * u a ^ 2) + 8e-7 * ∫ (a : Space), 1 / ‖a - pt 2.643‖ ^ 2 * u a ^ 2) + 4e-7 * ∫ (a : Space), 1 / ‖a - pt (-5.286)‖ ^ 2 * u a ^ 2
  rw [form₁_self w2 hu.trial] at a; rw [form₁_self w1 hu.trial]; /-> a : (quad nO MM fun p => ip (orb p) u) ≤ ((∫ (x : Space), gradSq u x) / 2 + ∫ (x : Space), Vw (2 / 3) x * u x ^ 2) + par 2 * ∫ (x : Space), u x ^ 2  ⊢ … ≤ (∫ (x : Space), gradSq u x) / 2 + ∫ (x : Space), vfn x * u x ^ 2 -/ linarith
lemma ons (F : Low.Facts) (x : Config 6) : 8000/7929 - 3*gs 2 0 - par 0^2*(10*gs 2 0+8*gs 2 7.929) - 15*0.0000031 + ∑ i, vfn (x i) + ∑ i, ∑ j ∈ Iio i, wfn (x i) (x j) ≤ (molecule 6 3 nuclei).potential x := by
  have K : PosKernel fun x y : Space => gs 2 ‖x-y‖ := PosKernel.sum fun t ht => (posKernel_gaussian (B.2.1 2 (by omega) t (mem_range.1 ht))).const_mul (F.1 t (mem_range.1 ht))
  have := K.onsager x univ ![4*par 0, 2*par 0] ![pt 2.643, pt (-5.286)]
  --> this : ∑ i, (∑ a, ![4 * par 0, 2 * par 0] a * gs 2 ‖x i - ![pt 2.643, pt (-5.286)] a‖ - gs 2 ‖x i - x i‖ / 2) - (∑ a, ∑ b, ![4 * par 0, 2 * par 0] a * gs 2 ‖![pt 2.643, pt (-5.286)] a - ![pt 2.643, pt (-5.286)] b‖ * ![4 * par 0, 2 * par 0] b) / 2 ≤ ∑ i, ∑ j < i, gs 2 ‖x i - x j‖
  simp only [Fin.sum_univ_two, Matrix.cons_val_zero, Matrix.cons_val_one, sub_self, norm_zero, norm_sub_rev (pt 2.643), nuc_dist] at this
  --> this : ∑ x_1, (4 * par 0 * gs 2 ‖x x_1 - pt 2.643‖ + 2 * par 0 * gs 2 ‖x x_1 - pt (-5.286)‖ - gs 2 0 / 2) - (4 * par 0 * gs 2 0 * (4 * par 0) + 4 * par 0 * gs 2 7.929 * (2 * par 0) + (2 * par 0 * gs 2 7.929 * (4 * par 0) + 2 * par 0 * gs 2 0 * (2 * par 0))) / 2 ≤ ∑ i, ∑ j < i, gs 2 ‖x i - x j‖
  simp only [molecule, nuc_rep]
  --> ⊢ … ≤ coulomb nuclei x + 8000 / 7929
  have n : ∑ i : Fin 6, ∑ j ∈ Iio i, (0.0000031:ℝ) = 15*0.0000031 := by simp [Fin.sum_univ_succ]; /-> ⊢ 31e-7 + ((1 + 1) * 31e-7 + ((1 + 1 + 1) * 31e-7 + ((1 + 1 + 1 + 1) * 31e-7 + (1 + 1 + 1 + 1 + 1) * 31e-7))) = 15 * 31e-7 -/ norm_num
  simp only [coulomb, nuc_eq, List.map, List.sum_cons, List.sum_nil, add_zero, vfn, wfn, Ufn, sum_add_distrib, sum_sub_distrib, ← mul_sum, n] at this ⊢
  --> this : 4 * par 0 * ∑ i, gs 2 ‖x i - pt 2.643‖ + 2 * par 0 * ∑ i, gs 2 ‖x i - pt (-5.286)‖ - ∑ x, gs 2 0 / 2 - … ≤ ∑ i, ∑ j < i, gs 2 ‖x i - x j‖
  --> ⊢ … + (par 0 * (4 * ∑ i, gs 2 ‖x i - pt 2.643‖ + 2 * ∑ i, gs 2 ‖x i - pt (-5.286)‖) - (∑ x_1, 2 / ‖x x_1 - pt (-5.286)‖ + ∑ x_1, 4 / ‖x x_1 - pt 2.643‖)) + (∑ x_1, ∑ x_2 < x_1, 1 / ‖x x_1 - x x_2‖ - ∑ x_1, ∑ x_2 < x_1, gs 2 ‖x x_1 - x x_2‖ + 15 * 31e-7) ≤ ∑ x_1, ∑ j < x_1, 1 / ‖x x_1 - x j‖ - (∑ x_1, 2 / ‖x x_1 - pt (-5.286)‖ + ∑ x_1, 4 / ‖x x_1 - pt 2.643‖) + 8000 / 7929
  simp only [sum_const, card_univ, Fintype.card_fin, nsmul_eq_mul, Nat.cast_ofNat] at this
  --> this : … - 6 * (gs 2 0 / 2) - … ≤ ∑ i, ∑ j < i, gs 2 ‖x i - x j‖
  linarith
theorem lower (R : Rad.Facts) (O : One.Facts) (L : Lst.Facts) (E : Eri.Facts) (Z : Baz.Facts) (C : Cert.Facts) (F : Low.Facts) : -17.623225 ≤ quantity := by
  have Rg := regular_molecule 6 3 nuclei
  --> Rg : Regular (molecule 6 3 nuclei)
  refine Rg.le_groundEnergy_iff_states.2 fun ψ ⟨s1, s2, hP, h1⟩ => ?_
  --> ψ : (Fin 6 → Space) → ℝ;  x✝ : (molecule 6 3 nuclei).IsState ψ;  s1 : ContDiff ℝ (↑⊤) ψ
  --> s2 : HasCompactSupport ψ;  hP : (molecule 6 3 nuclei).Allowed ψ
  --> h1 : ∫ (x : Fin 6 → Space), ψ x ^ 2 = 1  ⊢ -17.623225 ≤ (molecule 6 3 nuclei).energy ψ
  have hψ : Test ψ := ⟨s1, s2⟩
  clear s1 s2
  have ro (p) := (trial_orb B p).rapid
  --> ro : ∀ (p : ℕ), Rapid (orb p)
  obtain ⟨γ, Γ, D, e1, e2⟩ := exists_rd hP hψ.rapid h1 ro (orb_psd B O)
  --> γ : ℕ → ℕ → ℝ;  Γ : ℕ → ℕ → ℕ → ℕ → ℝ;  D : RD γ Γ
  --> e1 : ∀ p < nO, ∀ q < nO, γ p q = ∑ a ∈ range 2, spinRdm₁ 3 ψ a (orb p) (orb q)
  --> e2 : ∀ p < nO, ∀ q < nO, ∀ r < nO, ∀ s < nO, Γ p q r s = ∑ a ∈ range 2, ∑ b ∈ range 2, spinRdm₂ 3 ψ a b (orb p) (orb q) (orb r) (orb s)
  have o (s) := lift_spin (up := 3) (t := range nO) (M := fun p q => -0.9999904*MM p q) (f := orb) (e := par 1-0.9999904*par 2) s (by omega) hψ (wv B) (fun _ _ => ro _) fun u hu => by
    --> s : ℕ;  u : Space → ℝ;  hu : Test u
    --> ⊢ (par 1 - 0.9999904 * par 2) * ∫ (y : Space), u y ^ 2 ≤ form₁ vfn u u + ∑ a ∈ range nO, ∑ b ∈ range nO, -0.9999904 * MM a b * ((∫ (y : Space), orb a y * u y) * ∫ (y : Space), orb b y * u y)
    have := one_true B R O hu
    --> this : (((par 1 - 0.9999904 * par 2) * ∫ (x : Space), u x ^ 2) + 0.9999904 * quad nO MM fun p => ip (orb p) u) ≤ form₁ vfn u u
    have e : ∑ a ∈ range nO, ∑ b ∈ range nO, -0.9999904*MM a b*((∫ y, orb a y*u y)*∫ y, orb b y*u y) = -0.9999904*quad nO MM (fun p => ip (orb p) u) := by
      simp only [quad, mul_sum, ip]; /-> ⊢ … = ∑ x ∈ range nO, ∑ i ∈ range nO, -0.9999904 * ((∫ (x_1 : Space), orb x x_1 * u x_1) * MM x i * ∫ (x : Space), orb i x * u x) -/ exact sc fun _ _ => sc fun _ _ => by ring
    linarith
  --> o : ∀ (s : ℕ), (↑(spinCount 6 3 s) * (par 1 - 0.9999904 * par 2) * ∫ (x : Config 6), ψ x ^ 2) - ∑ a ∈ range nO, ∑ b ∈ range nO, -0.9999904 * MM a b * spinRdm₁ 3 ψ s (orb a) (orb b) ≤ ∑ i with spin 3 i = s, ((∫ (x : Config 6), gradSqOf i ψ x) / 2 + ∫ (x : Config 6), vfn (x i) * ψ x ^ 2)
  have o : 6*(par 1-0.9999904*par 2) + S2 (fun p q => 0.9999904*MM p q*γ p q) ≤ ∑ i, ((∫ x, gradSqOf i ψ x)/2 + ∫ x, vfn (x i)*ψ x^2) := by
    refine le_trans (le_of_eq ?_) (add_spins (o 0) (o 1))
    --> ⊢ … = (↑(spinCount 6 3 0) * (par 1 - 0.9999904 * par 2) * ∫ (x : Config 6), ψ x ^ 2) - ∑ a ∈ range nO, ∑ b ∈ range nO, -0.9999904 * MM a b * spinRdm₁ 3 ψ 0 (orb a) (orb b) + ((↑(spinCount 6 3 1) * (par 1 - 0.9999904 * par 2) * ∫ (x : Config 6), ψ x ^ 2) - ∑ a ∈ range nO, ∑ b ∈ range nO, -0.9999904 * MM a b * spinRdm₁ 3 ψ 1 (orb a) (orb b))
    rw [S2c fun p hp q hq => by rw [e1 p hp q hq]]
    --> ⊢ (6 * (par 1 - 0.9999904 * par 2) + S2 fun p q => 0.9999904 * MM p q * ∑ a ∈ range 2, spinRdm₁ 3 ψ a (orb p) (orb q)) = …
    simp [S2, sum_range_succ _ 1, h1, spinCount, mul_add, sum_add_distrib]; ring
  let M (a c : ℕ×ℕ) := ∑ b ∈ range 8, ∑ k ∈ range (gk 0 b), gem 0 b k a.1 a.2*gem 0 b k c.1 c.2
  have hM (X : ℕ×ℕ → ℕ×ℕ → ℝ) : ∑ a ∈ range nO ×ˢ range nO, ∑ c ∈ range nO ×ˢ range nO, M a c*X a c = GT (fun p q r s => X (p,q) (r,s)) 0 := by
    simp only [GT, ← S4_sum]; /-> ⊢ … = S4 fun p q r s => ∑ i ∈ range 8, ∑ i_1 ∈ range (gk 0 i), gem 0 i i_1 p q * gem 0 i i_1 r s * X (p, q) (r, s) -/ simp only [S4, S2, sum_product, M, sum_mul]
  have w2 := ww B (N := 2) (i := 0) (j := 1) (by decide)
  --> w2 : Weight fun x => wfn (x 0) (x 1)
  have t (s t) := lift_pairs (up := 3) (I := range nO ×ˢ range nO) (M := M) (f := fun a => orb a.1) (g := fun a => orb a.2) s t hP hψ w2 (fun _ _ => ⟨ro _, ro _⟩) fun u hu _ => by
    --> s t : ℕ;  u : (Fin 2 → Space) → ℝ;  hu : Test u;  x✝ : s = t → Pauli 2 u
    --> ⊢ ∑ a ∈ range nO ×ˢ range nO, ∑ b ∈ range nO ×ˢ range nO, M a b * ((∫ (y : Fin 2 → Space), orb a.1 (y 0) * orb a.2 (y 1) * u y) * ∫ (y : Fin 2 → Space), orb b.1 (y 0) * orb b.2 (y 1) * u y) ≤ ∫ (y : Config 2), wfn (y 0) (y 1) * u y ^ 2
    refine le_trans (le_of_eq ?_) (baz_le B L Z E w2 (ae_distinct.mono fun y h => ptC B R (norm_sub_pos_iff.2 (h 0 1 (by decide)))) hu)
    --> ⊢ … = ∑ b ∈ range 8, ∑ k ∈ range (gk 0 b), (∫ (y : Config 2), Gem b k y * u y) ^ 2
    rw [hM]; refine sc fun b _ => sc fun k _ => ?_
    --> b : ℕ;  x✝¹ : b < 8;  k : ℕ;  x✝ : k < gk 0 b
    --> ⊢ (S4 fun p q r s => gem 0 b k p q * gem 0 b k r s * (fun p q r s => (∫ (y : Fin 2 → Space), orb (p, q).1 (y 0) * orb (p, q).2 (y 1) * u y) * ∫ (y : Fin 2 → Space), orb (r, s).1 (y 0) * orb (r, s).2 (y 1) * u y) p q r s) = …
    unfold Gem
    --> ⊢ … = (∫ (y : Config 2), (∑ p ∈ range nO ×ˢ range nO, gem 0 b k p.1 p.2 * pr orb p.1 p.2 y) * u y) ^ 2
    rw [int_lin _ _ _ _ fun a _ => by have := r_pr (trial_orb B a.1) (trial_orb B a.2); fun_prop, sq, sum_mul_sum]
    --> ⊢ … = ∑ i ∈ range nO ×ˢ range nO, ∑ j ∈ range nO ×ˢ range nO, (gem 0 b k i.1 i.2 * ∫ (x : Config 2), pr orb i.1 i.2 x * u x) * (gem 0 b k j.1 j.2 * ∫ (x : Config 2), pr orb j.1 j.2 x * u x)
    simp only [sum_product, pr]; /-> ⊢ (S4 fun p q r s => gem 0 b k p q * gem 0 b k r s * ((∫ (y : Fin 2 → Space), orb p (y 0) * orb q (y 1) * u y) * ∫ (y : Fin 2 → Space), orb r (y 0) * orb s (y 1) * u y)) = ∑ x ∈ range nO, ∑ x_1 ∈ range nO, ∑ x_2 ∈ range nO, ∑ x_3 ∈ range nO, (gem 0 b k x x_1 * ∫ (x_4 : Config 2), orb x (x_4 0) * orb x_1 (x_4 1) * u x_4) * (gem 0 b k x_2 x_3 * ∫ (x : Config 2), orb x_2 (x 0) * orb x_3 (x 1) * u x) -/ exact S4e fun _ _ _ _ => by ring
  --> t : ∀ (s t : ℕ), ∑ a ∈ range nO ×ˢ range nO, ∑ b ∈ range nO ×ˢ range nO, M a b * spinRdm₂ 3 ψ s t (orb a.1) (orb a.2) (orb b.1) (orb b.2) ≤ ∑ i with spin 3 i = s, ∑ j with spin 3 j = t ∧ j ≠ i, ∫ (x : Config 6), wfn (![x i, x j] 0) (![x i, x j] 1) * ψ x ^ 2
  have t : GT Γ 0 ≤ 2*∑ i, ∑ j ∈ Iio i, ∫ x, wfn (x i) (x j)*ψ x^2 := by
    have := sum_le_sum (s := range 2) fun a _ => sum_le_sum (s := range 2) fun b _ => t a b
    --> this : ∑ i ∈ range 2, ∑ i_1 ∈ range 2, ∑ a ∈ range nO ×ˢ range nO, ∑ b ∈ range nO ×ˢ range nO, M a b * spinRdm₂ 3 ψ i i_1 (orb a.1) (orb a.2) (orb b.1) (orb b.2) ≤ ∑ i ∈ range 2, ∑ i_1 ∈ range 2, ∑ i with spin 3 i = i, ∑ j with spin 3 j = i_1 ∧ j ≠ i, ∫ (x : Config 6), wfn (![x i, x j] 0) (![x i, x j] 1) * ψ x ^ 2
    rw [← sum_pairs_by_spin] at this
    --> this : … ≤ ∑ i, ∑ j < i, ((∫ (x : Config 6), …) + ∫ (x : Config 6), wfn (![x j, x i] 0) (![x j, x i] 1) * ψ x ^ 2)
    refine le_trans (le_of_eq ?_) (this.trans_eq ?_)
    --> ⊢ GT Γ 0 = ∑ i ∈ range 2, ∑ i_1 ∈ range 2, ∑ a ∈ range nO ×ˢ range nO, ∑ b ∈ range nO ×ˢ range nO, M a b * spinRdm₂ 3 ψ i i_1 (orb a.1) (orb a.2) (orb b.1) (orb b.2)
    · simp only [hM, sum_range_succ _ 1, sum_range_one, GT, ← sum_add_distrib, ← S4_add]
      exact sc fun _ _ => sc fun _ _ => S4c fun p hp q hq r hr s hs => by simp only [e2 p hp q hq r hr s hs, sum_range_succ _ 1, sum_range_one]; /-> x✝³ : ℕ;  x✝² : x✝³ < 8;  x✝¹ : ℕ;  x✝ : x✝¹ < gk 0 x✝³;  p : ℕ;  hp : p < nO;  q : ℕ;  hq : q < nO;  r : ℕ;  hr : r < nO;  s : ℕ;  hs : s < nO  ⊢ (long) -/ ring
    --> ⊢ ∑ i, ∑ j < i, ((∫ (x : Config 6), wfn (![x i, x j] 0) (![x i, x j] 1) * ψ x ^ 2) + ∫ (x : Config 6), wfn (![x j, x i] 0) (![x j, x i] 1) * ψ x ^ 2) = …
    · simp only [mul_sum]; /-> ⊢ … = ∑ x, ∑ i < x, 2 * ∫ (x_1 : Fin 6 → Space), wfn (x_1 x) (x_1 i) * ψ x_1 ^ 2 -/ simp [wfn, norm_sub_rev, two_mul]
  have iw {V : Config 6 → ℝ} (_ : Weight V) : Integrable fun x => V x*ψ x^2 := by fun_prop
  have i1 (i : Fin 6) : Integrable fun x : Config 6 => vfn (x i)*ψ x^2 := iw ((tU B (by fun_prop)).weight.sub (by fun_prop))
  have i2 (i : Fin 6) (j) (h : j ∈ Iio i) := iw (ww B (mem_Iio.1 h).ne')
  --> i2 : ∀ (i j : Fin 6), j ∈ Iio i → Integrable (fun x => wfn (x i) (x j) * ψ x ^ 2) volume
  have i3 (i : Fin 6) := integrable_finsetSum _ (i2 i)
  --> i3 : ∀ (i : Fin 6), Integrable (fun a => ∑ i_1 < i, wfn (a i) (a i_1) * ψ a ^ 2) volume
  have pot (c : ℝ) (h : ∀ x : Config 6, c + ∑ i, vfn (x i) + ∑ i, ∑ j ∈ Iio i, wfn (x i) (x j) ≤ (molecule 6 3 nuclei).potential x) :
      c + ∑ i, (∫ x, vfn (x i)*ψ x^2) + ∑ i, ∑ j ∈ Iio i, ∫ x, wfn (x i) (x j)*ψ x^2 ≤ ∫ x, (molecule 6 3 nuclei).potential x*ψ x^2 := by
    have a : Integrable fun x => c*ψ x^2 := by fun_prop
    have b := integrable_finsetSum univ fun i _ => i1 i
    --> b : Integrable (fun a => ∑ i, vfn (a i) * ψ a ^ 2) volume
    have d := integrable_finsetSum univ fun i _ => i3 i
    --> d : Integrable (fun a => ∑ i, ∑ i_1 < i, wfn (a i) (a i_1) * ψ a ^ 2) volume
    have := integral_mono ((a.fun_add b).fun_add d) (iw Rg.weight) fun x => by
      --> x : Fin 6 → Space
      --> ⊢ c * ψ x ^ 2 + ∑ i, vfn (x i) * ψ x ^ 2 + ∑ i, ∑ i_1 < i, wfn (x i) (x i_1) * ψ x ^ 2 ≤ …
      simpa only [add_mul, sum_mul] using mul_le_mul_of_nonneg_right (h x) (sq_nonneg (ψ x))
    --> this : ∫ (x : Fin 6 → Space), c * ψ x ^ 2 + ∑ i, vfn (x i) * ψ x ^ 2 + ∑ i, ∑ i_1 < i, wfn (x i) (x i_1) * ψ x ^ 2 ≤ ∫ (x : Fin 6 → Space), (molecule 6 3 nuclei).potential x * ψ x ^ 2
    rw [integral_add (a.fun_add b) d, integral_add a b, integral_const_mul, h1, mul_one, integral_finsetSum _ fun i _ => i1 i, integral_finsetSum _ fun i _ => i3 i] at this
    --> this : (c + ∑ i, ∫ (a : Config 6), vfn (a i) * ψ a ^ 2) + ∑ i, ∫ (a : Config 6), ∑ i_1 < i, wfn (a i) (a i_1) * ψ a ^ 2 ≤ …
    simpa only [fun i => integral_finsetSum _ (i2 i)] using this
  have pot := pot _ (ons B F)
  --> pot : (8000 / 7929 - 3 * gs 2 0 - par 0 ^ 2 * (10 * gs 2 0 + 8 * gs 2 7.929) - 15 * 31e-7 + …) + … ≤ …
  have c1 := Xall D C; have c2 := Dall D C L; have c3 := Qall D L
  --> c1 : 0 ≤ ((S4 fun p q r s => XX p q r s * Γ p q r s) + S2 fun p r => x1 p r * γ p r) + 12 * (trY 0 + trY 1)
  --> c2 : (S4 fun p q r s => XX p q r s * Γ p q r s) + GT Γ 1 ≤ GT Γ 0 / 2 + 30 * par 3
  --> c3 : 0 ≤ GT Γ 1 + S2 fun p r => FF p r * (d₀ p r - γ p r)
  have c4 := psd_trace F.2.1 (B := γ) (fun x => D.g.sum_nonneg _ x id) fun _ _ _ _ => D.g.symm _ _
  --> c4 : 0 ≤ ∑ i ∈ range nO, ∑ j ∈ range nO, (0.9999904 * MM i j - x1 i j + FF i j + if i = j then par 4 else 0) * γ i j
  have c5 := F.2.2.1
  --> c5 : -17.623225 ≤ 8000 / 7929 - 3 * gsum 2 0 - par 0 ^ 2 * (10 * gsum 2 0 + 8 * gsum 2 7.929) - 15 * 31e-7 + 6 * (par 1 - 0.9999904 * par 2) - 30 * par 3 - 6 * par 4 - 12 * (trY 0 + trY 1) - ∑ p ∈ range nO, FF p p
  try simp only [Nat.cast_zero, Nat.cast_ofNat, Nat.cast_one] at c5
  have c7 : ∑ p ∈ range nO, ∑ r ∈ range nO, (if p = r then par 4 else 0)*γ p r ≤ par 4*6 :=
    le_trans (le_of_eq (by rw [mul_sum]; exact sc fun p h => by simp [h])) (mul_le_mul_of_nonneg_left (D.tr nO) F.2.2.2.1)
  try simp only [Nat.cast_zero] at c4
  have c6 : S2 (fun p r => FF p r*d₀ p r) = ∑ p ∈ range nO, FF p p := sc fun p h => by simp [d₀, h]
  rw [energy_eq Rg.weight hψ.trial]
  --> ⊢ -17.623225 ≤ ∑ i, (∫ (x : Config 6), gradSqOf i ψ x) / (2 * (molecule 6 3 nuclei).mass i) + ∫ (x : Fin 6 → Space), (molecule 6 3 nuclei).potential x * ψ x ^ 2
  simp only [show ∀ i, (molecule 6 3 nuclei).mass i = 1 from fun _ => rfl, mul_one]
  --> ⊢ -17.623225 ≤ ∑ x, (∫ (x_1 : Config 6), gradSqOf x ψ x_1) / 2 + …
  simp only [show gsum = gs from rfl] at c5
  --> c5 : -17.623225 ≤ 8000 / 7929 - 3 * gs 2 0 - par 0 ^ 2 * (10 * gs 2 0 + 8 * gs 2 7.929) - 15 * 31e-7 + 6 * (par 1 - 0.9999904 * par 2) - 30 * par 3 - 6 * par 4 - 12 * (trY 0 + trY 1) - ∑ p ∈ range nO, FF p p
  simp only [S2, add_mul, sub_mul, mul_sub, sum_add_distrib, sum_sub_distrib] at c1 c3 c4 c6 o
  --> c1 : 0 ≤ … + ∑ x ∈ range nO, ∑ x_1 ∈ range nO, x1 x x_1 * γ x x_1 + 12 * (trY 0 + trY 1)
  --> c3 : 0 ≤ GT Γ 1 + (∑ x ∈ range nO, ∑ x_1 ∈ range nO, FF x x_1 * d₀ x x_1 - ∑ x ∈ range nO, ∑ x_1 ∈ range nO, FF x x_1 * γ x x_1)
  --> c4 : 0 ≤ ∑ x ∈ range nO, ∑ x_1 ∈ range nO, 0.9999904 * MM x x_1 * γ x x_1 - ∑ x ∈ range nO, ∑ x_1 ∈ range nO, x1 x x_1 * γ x x_1 + ∑ x ∈ range nO, ∑ x_1 ∈ range nO, FF x x_1 * γ x x_1 + ∑ x ∈ range nO, ∑ x_1 ∈ range nO, (if x = x_1 then par 4 else 0) * γ x x_1
  --> c6 : ∑ x ∈ range nO, ∑ x_1 ∈ range nO, FF x x_1 * d₀ x x_1 = ∑ p ∈ range nO, FF p p
  --> o : 6 * par 1 - 6 * (0.9999904 * par 2) + ∑ x ∈ range nO, ∑ x_1 ∈ range nO, 0.9999904 * MM x x_1 * γ x x_1 ≤ ∑ x, (∫ (x_1 : Config 6), gradSqOf x ψ x_1) / 2 + ∑ x, ∫ (x_1 : Fin 6 → Space), vfn (x_1 x) * ψ x_1 ^ 2
  linarith
end HB
end
end

-- Module Main
theorem Facts.Base (h : _root_.Facts) : Base.Facts :=
  ⟨h.1, h.2.1, h.2.2.1, trivial⟩
theorem Facts.Rad (h : _root_.Facts) : Rad.Facts :=
  ⟨h.2.2.2.1, h.2.2.2.2.1, h.2.2.2.2.2.1, h.2.2.2.2.2.2.1, h.2.2.2.2.2.2.2.1, trivial⟩
theorem Facts.One (h : _root_.Facts) : One.Facts := …  -- left out, as it's much like another proof
theorem Facts.Lst (h : _root_.Facts) : Lst.Facts :=
  ⟨h.2.2.2.2.2.2.2.2.2.2.2.2.1, h.2.2.2.2.2.2.2.2.2.2.2.2.2.1, trivial⟩
theorem Facts.Eri (h : _root_.Facts) : Eri.Facts :=
  ⟨h.2.2.2.2.2.2.2.2.2.2.2.2.2.2.1, h.2.2.2.2.2.2.2.2.2.2.2.2.2.2.2.1, trivial⟩
theorem Facts.Baz (h : _root_.Facts) : Baz.Facts := …  -- left out, as it's much like another proof
theorem Facts.Cert (h : _root_.Facts) : Cert.Facts := …  -- left out, as it's much like another proof
theorem Facts.Upper (h : _root_.Facts) : Upper.Facts := …  -- left out, as it's much like another proof
theorem Facts.Low (h : _root_.Facts) : Low.Facts := …  -- left out, as it's much like another proof
section
theorem main : Facts → Claim (-17.623225) ∧ ¬Claim (-17.5646) := fun h =>
  ⟨HB.lower h.Base h.Rad h.One h.Lst h.Eri h.Baz h.Cert h.Low, not_le.2 (HB.upper h.Upper)⟩
end
```
